# Energy of the ion CH₇BN⁺ (SMILES CB[NH3+]): bounds proved in Lean

## Problem

I want rigorous lower and upper bounds on the ground-state energy of the ion CH₇BN⁺ (SMILES CB[NH3+]), in hartree. It has 24 electrons, whose total spin is free. The Hamiltonian is the nonrelativistic Coulomb one, with fixed point nuclei, and the energy includes their repulsion. The Lean file below gives their positions in bohr.

## Result

The exact value is between -135.887214 and -120.850767. The bounds differ by 11% of the size of the lower one.

## The claim in Lean 4

```lean
import Mathlib

open MeasureTheory

abbrev Space := EuclideanSpace ℝ (Fin 3)

/-- `N` quantum particles: their masses, their potential energy, and a condition on their wave function. -/
structure Particles (N : ℕ) where
  mass : Fin N → ℝ
  potential : (Fin N → Space) → ℝ
  Allowed : ((Fin N → Space) → ℝ) → Prop

def Particles.IsState {N : ℕ} (S : Particles N) (ψ : (Fin N → Space) → ℝ) : Prop :=
  ContDiff ℝ (⊤ : ℕ∞) ψ ∧ HasCompactSupport ψ ∧ S.Allowed ψ ∧ ∫ x, ψ x ^ 2 = 1

noncomputable def kinetic {N : ℕ} (mass : Fin N → ℝ) (ψ : (Fin N → Space) → ℝ)
    (x : Fin N → Space) : ℝ :=
  ∑ i, ∑ k, fderiv ℝ ψ x (Pi.single i (EuclideanSpace.single k 1)) ^ 2 / (2 * mass i)

noncomputable def Particles.energy {N : ℕ} (S : Particles N) (ψ : (Fin N → Space) → ℝ) : ℝ :=
  ∫ x, (kinetic S.mass ψ x + S.potential x * ψ x ^ 2)

noncomputable def Particles.groundEnergy {N : ℕ} (S : Particles N) : ℝ :=
  sInf (S.energy '' {ψ | S.IsState ψ})

/-- The Pauli principle for electrons, of which the first `up` have spin up and the rest spin down. -/
def Pauli {N : ℕ} (up : ℕ) (ψ : (Fin N → Space) → ℝ) : Prop :=
  ∀ i j : Fin N, i ≠ j → (i.val < up ↔ j.val < up) → ∀ x, ψ (x ∘ Equiv.swap i j) = -ψ x

/-- The Coulomb energy of electrons at `x`, among nuclei given as (charge, position). -/
noncomputable def coulomb {N : ℕ} (nuclei : List (ℝ × Space)) (x : Fin N → Space) : ℝ :=
  ∑ i, ((∑ j ∈ Finset.Iio i, 1 / ‖x i - x j‖) - (nuclei.map fun n => n.1 / ‖x i - n.2‖).sum)

/-- The Coulomb repulsion of the nuclei, with each pair counted once. -/
noncomputable def nuclearRepulsion : List (ℝ × Space) → ℝ
  | [] => 0
  | n :: rest => (rest.map fun m => n.1 * m.1 / ‖n.2 - m.2‖).sum + nuclearRepulsion rest

/-- `N` electrons, `up` of them with spin up, among fixed nuclei. -/
noncomputable def molecule (N up : ℕ) (nuclei : List (ℝ × Space)) : Particles N where
  mass _ := 1
  potential x := coulomb nuclei x + nuclearRepulsion nuclei
  Allowed := Pauli up

/-- The same particles, with a further condition on their wave function. -/
def Particles.restrict {N : ℕ} (S : Particles N) (P : ((Fin N → Space) → ℝ) → Prop) : Particles N :=
  { S with Allowed := fun ψ => S.Allowed ψ ∧ P ψ }

/-- The same particles, with `V` added to their potential energy. -/
def Particles.perturb {N : ℕ} (S : Particles N) (V : (Fin N → Space) → ℝ) : Particles N :=
  { S with potential := fun x => S.potential x + V x }

/-- The energy levels, by the min-max principle. They are counted from 0, with multiplicity. -/
noncomputable def Particles.level {N : ℕ} (S : Particles N) (k : ℕ) : ℝ :=
  sInf {E | ∃ ψ : Fin (k + 1) → (Fin N → Space) → ℝ, ∀ c : Fin (k + 1) → ℝ, ∑ a, c a ^ 2 = 1 →
    S.IsState (∑ a, c a • ψ a) ∧ S.energy (∑ a, c a • ψ a) ≤ E}

noncomputable def mean {N : ℕ} (f ψ : (Fin N → Space) → ℝ) : ℝ :=
  ∫ x, f x * ψ x ^ 2

/-- The value of `A` in the ground state, or its least value if there are several: the lower limit of
`A ψ` as the energy of `ψ` tends to the lowest. -/
noncomputable def Particles.groundValue {N : ℕ} (S : Particles N) (A : ((Fin N → Space) → ℝ) → ℝ) : ℝ :=
  sSup {a | ∃ ε > 0, ∀ ψ, S.IsState ψ → S.energy ψ ≤ S.groundEnergy + ε → a ≤ A ψ}

noncomputable def nuclei : List (ℝ × Space) :=
  [(6, !₂[0.369, -2.591, 0]), (5, !₂[-1.098, -0.098, 0]), (7, !₂[0.359, 2.408, 0]),
   (1, !₂[2.418, -2.453, 0]), (1, !₂[-0.188, -3.768, -1.604]), (1, !₂[-0.188, -3.768, 1.604]),
   (1, !₂[-3.293, 0.081, 0]), (1, !₂[-0.132, 3.459, 1.554]), (1, !₂[-0.132, 3.459, -1.554]),
   (1, !₂[2.282, 2.169, 0])]

noncomputable def quantity : ℝ :=
  (molecule 24 12 nuclei).groundEnergy

def Claim (bound : ℝ) : Prop :=
  bound ≤ quantity
```

## Numerical facts

These assertions were checked in ball arithmetic. The proof assumes them, as the proposition `Facts` about exact real numbers, with their definitions in the namespace `Numerics`. A body of `...` stands for an array in the certificate.

```python
bits = 120
@table(10)
def ZZ(A: Nat) -> Real:
    return 6 if A == 0 else 5 if A == 1 else 7 if A == 2 else 1 if A == 3 else 1 if A == 4 else 1 if A == 5 else 1 if A == 6 else 1 if A == 7 else 1 if A == 8 else 1
@table(10)
def RX(A: Nat) -> Real:
    return 0.369 if A == 0 else -1.098 if A == 1 else 0.359 if A == 2 else 2.418 if A == 3 else -0.188 if A == 4 else -0.188 if A == 5 else -3.293 if A == 6 else -0.132 if A == 7 else -0.132 if A == 8 else 2.282
@table(10)
def RY(A: Nat) -> Real:
    return -2.591 if A == 0 else -0.098 if A == 1 else 2.408 if A == 2 else -2.453 if A == 3 else -3.768 if A == 4 else -3.768 if A == 5 else 0.081 if A == 6 else 3.459 if A == 7 else 3.459 if A == 8 else 2.169
@table(10)
def RZ(A: Nat) -> Real:
    return 0.0 if A == 0 else 0.0 if A == 1 else 0.0 if A == 2 else 0.0 if A == 3 else -1.604 if A == 4 else 1.604 if A == 5 else 0.0 if A == 6 else 1.554 if A == 7 else -1.554 if A == 8 else 0.0
def nVd() -> Nat: ...
nV = nVd()
def nRd() -> Nat: ...
nR = nRd()
def nLd() -> Nat: ...
nL = nLd()
def nHd() -> Nat: ...
nH = nHd()
def nKd() -> Nat: ...
nK = nKd()
def nPd() -> Nat: ...
nP = nPd()
def nBd() -> Nat: ...
nB = nBd()
def nUd() -> Nat: ...
nU = nUd()
def nDd() -> Nat: ...
nD = nDd()
def vA(i: Nat) -> Nat: ...
def kap() -> Real: ...
def eps() -> Real: ...
def s0d() -> Real: ...
def e0() -> Real: ...
def u0() -> Real: ...
def d0() -> Real: ...
def eta(i: Nat) -> Real: ...
def c0(i: Nat) -> Real: ...
def vcd(i: Nat) -> Real: ...
def td(i: Nat) -> Real: ...
def rd(i: Nat) -> Real: ...
def pb(i: Nat) -> Real: ...
def pc(i: Nat) -> Real: ...
def dR(i: Nat) -> Real: ...
def dL(i: Nat) -> Real: ...
def swd(i: Nat) -> Real: ...
def tgd(i: Nat) -> Real: ...
def tld(i: Nat) -> Real: ...
def om(i: Nat) -> Real: ...
def ol(i: Nat) -> Real: ...
def gam(i: Nat) -> Real: ...
def lsd(i: Nat) -> Real: ...
def lam(i: Nat) -> Real: ...
def ub(i: Nat) -> Real: ...
def uc(i: Nat) -> Real: ...
def db(i: Nat) -> Real: ...
def dc(i: Nat) -> Real: ...
def cg(i: Nat, j: Nat) -> Real: ...
def BR(i: Nat, j: Nat) -> Real: ...
def CL(i: Nat, j: Nat) -> Real: ...
def CH(i: Nat, j: Nat) -> Real: ...
def gd(i: Nat, j: Nat, k: Nat) -> Real: ...
def lc(i: Nat, j: Nat, k: Nat) -> Real: ...
@table(nV)
def Vs(a: Nat) -> Real:
    return exp(gd(0,a,0))
@table(nV)
def Vx(a: Nat) -> Real:
    return RX(vA(a))
@table(nV)
def Vy(a: Nat) -> Real:
    return RY(vA(a))
@table(nV)
def Vz(a: Nat) -> Real:
    return RZ(vA(a))
@table(nR)
def Rs(a: Nat) -> Real:
    return exp(gd(1,a,0))
@table(nR)
def Rx(a: Nat) -> Real:
    return gd(1,a,1)
@table(nR)
def Ry(a: Nat) -> Real:
    return gd(1,a,2)
@table(nR)
def Rz(a: Nat) -> Real:
    return gd(1,a,3)
@table(nL)
def Ls(a: Nat) -> Real:
    return exp(gd(2,a,0))
@table(nL)
def Lx(a: Nat) -> Real:
    return gd(2,a,1)
@table(nL)
def Ly(a: Nat) -> Real:
    return gd(2,a,2)
@table(nL)
def Lz(a: Nat) -> Real:
    return gd(2,a,3)
@table(nH)
def Hs(a: Nat) -> Real:
    return exp(gd(3,a,0))
@table(nH)
def Hx(a: Nat) -> Real:
    return gd(3,a,1)
@table(nH)
def Hy(a: Nat) -> Real:
    return gd(3,a,2)
@table(nH)
def Hz(a: Nat) -> Real:
    return gd(3,a,3)
def NN(s: Real, d: Real) -> Real:
    u = pi*s
    return exp(-d/s)/(u*sqrt(u))
def ds(x: Real, y: Real, z: Real, u: Real, v: Real, w: Real) -> Real:
    return (x-u)**2+(y-v)**2+(z-w)**2
def N1(s: Real, d: Real) -> Real:
    return NN(s,d)*(3/2/s-d/s**2)
def N2(s: Real, d: Real) -> Real:
    return NN(s,d)*((3/2/s-d/s**2)**2+3/2/s**2-2*d/s**3)
def o0(s: Real, x: Real, y: Real, z: Real, t: Real, u: Real, v: Real, w: Real) -> Real:
    return NN(s+t,ds(x,y,z,u,v,w))
def o1(s: Real, x: Real, y: Real, z: Real, t: Real, u: Real, v: Real, w: Real) -> Real:
    return N1(s+t,ds(x,y,z,u,v,w))
def o2(s: Real, x: Real, y: Real, z: Real, t: Real, u: Real, v: Real, w: Real) -> Real:
    return N2(s+t,ds(x,y,z,u,v,w))
@table(nV,nV)
def Vo(a: Nat, b: Nat) -> Real:
    return o0(Vs(a),Vx(a),Vy(a),Vz(a),Vs(b),Vx(b),Vy(b),Vz(b))
@table(nV,nV)
def Vps(a: Nat, b: Nat) -> Real:
    return Vs(a)*Vs(b)/(Vs(a)+Vs(b))
@table(nV,nV)
def Vpx(a: Nat, b: Nat) -> Real:
    return (Vs(b)*Vx(a)+Vs(a)*Vx(b))/(Vs(a)+Vs(b))
@table(nV,nV)
def Vpy(a: Nat, b: Nat) -> Real:
    return (Vs(b)*Vy(a)+Vs(a)*Vy(b))/(Vs(a)+Vs(b))
@table(nV,nV)
def Vpz(a: Nat, b: Nat) -> Real:
    return (Vs(b)*Vz(a)+Vs(a)*Vz(b))/(Vs(a)+Vs(b))
@table(nR,nR)
def Ro(a: Nat, b: Nat) -> Real:
    return o0(Rs(a),Rx(a),Ry(a),Rz(a),Rs(b),Rx(b),Ry(b),Rz(b))
@table(nR,nR)
def Rps(a: Nat, b: Nat) -> Real:
    return Rs(a)*Rs(b)/(Rs(a)+Rs(b))
@table(nR,nR)
def Rpx(a: Nat, b: Nat) -> Real:
    return (Rs(b)*Rx(a)+Rs(a)*Rx(b))/(Rs(a)+Rs(b))
@table(nR,nR)
def Rpy(a: Nat, b: Nat) -> Real:
    return (Rs(b)*Ry(a)+Rs(a)*Ry(b))/(Rs(a)+Rs(b))
@table(nR,nR)
def Rpz(a: Nat, b: Nat) -> Real:
    return (Rs(b)*Rz(a)+Rs(a)*Rz(b))/(Rs(a)+Rs(b))
@table(nL,nL)
def Lo(a: Nat, b: Nat) -> Real:
    return o0(Ls(a),Lx(a),Ly(a),Lz(a),Ls(b),Lx(b),Ly(b),Lz(b))
@table(nL,nL)
def Lps(a: Nat, b: Nat) -> Real:
    return Ls(a)*Ls(b)/(Ls(a)+Ls(b))
@table(nL,nL)
def Lpx(a: Nat, b: Nat) -> Real:
    return (Ls(b)*Lx(a)+Ls(a)*Lx(b))/(Ls(a)+Ls(b))
@table(nL,nL)
def Lpy(a: Nat, b: Nat) -> Real:
    return (Ls(b)*Ly(a)+Ls(a)*Ly(b))/(Ls(a)+Ls(b))
@table(nL,nL)
def Lpz(a: Nat, b: Nat) -> Real:
    return (Ls(b)*Lz(a)+Ls(a)*Lz(b))/(Ls(a)+Ls(b))
@table(nH,nH)
def Ho(a: Nat, b: Nat) -> Real:
    return o0(Hs(a),Hx(a),Hy(a),Hz(a),Hs(b),Hx(b),Hy(b),Hz(b))
@table(nH,nH)
def Hps(a: Nat, b: Nat) -> Real:
    return Hs(a)*Hs(b)/(Hs(a)+Hs(b))
@table(nH,nH)
def Hpx(a: Nat, b: Nat) -> Real:
    return (Hs(b)*Hx(a)+Hs(a)*Hx(b))/(Hs(a)+Hs(b))
@table(nH,nH)
def Hpy(a: Nat, b: Nat) -> Real:
    return (Hs(b)*Hy(a)+Hs(a)*Hy(b))/(Hs(a)+Hs(b))
@table(nH,nH)
def Hpz(a: Nat, b: Nat) -> Real:
    return (Hs(b)*Hz(a)+Hs(a)*Hz(b))/(Hs(a)+Hs(b))
def wt(a: Nat, b: Nat) -> Real:
    return 1 if a == b else 2
@table(200000)
def rg(k: Nat) -> Real:
    return 2*(k/(200000-real(k)))**2
def iv(k: Nat) -> Real:
    return 1/rg(k+1) if k+1 < 200000 else 0
def lo(c: Real, b: Real, k: Nat) -> Real:
    return c*exp(-b*rg(k)**2) if c < 0 else c*exp(-b*rg(k+1)**2) if k+1 < 200000 else c if b <= 0 else 0
def lN(c: Real, s: Real, b: Real, k: Nat) -> Real:
    return lo(c*NN(s,0),1/s+b,k)
@table(nV)
def vc(m: Nat) -> Real:
    return abs(vcd(m))
@table(30)
def sw(i: Nat) -> Real:
    return exp(swd(i))
@table(6)
def tg(i: Nat) -> Real:
    return exp(tgd(i))
@table(3)
def tl(i: Nat) -> Real:
    return exp(tld(i))
@table(nB)
def ls(i: Nat) -> Real:
    return exp(lsd(i))
@table(nU)
def us(i: Nat) -> Real:
    return exp(ub(i))
@table(nD)
def dw(i: Nat) -> Real:
    return exp(db(i))
s0 = exp(s0d())
@table(nK)
def tt(l: Nat) -> Real:
    return s0+abs(td(l))
@table(nK)
def rr(l: Nat) -> Real:
    return exp(rd(l))
th = 1/2-4*sum(eta(A) for A in range(10))
vmax = sum(vc(m)*NN(Vs(m),0) for m in range(nV))
tau = 1-eps()*vmax
assert 0 < th and 0 < kap() and 0 <= eps() and 0 < tau and 12 < nR and 0 < nK
assert all(0 <= eta(A) and 0 <= ZZ(A) and ZZ(A) <= eta(A)*iv(0) for A in range(10))
assert all(vA(m) < 10 for m in range(nV))
@table(30,6)
def BXX(l: Nat, j: Nat) -> Real:
    return 1/(sw(l)+tg(j))+0
@table(200000,30,6)
def EXX(k: Nat, l: Nat, j: Nat) -> Real:
    return exp(-BXX(l,j)*rg(k)**2)
@table(10,30,6)
def CXX(A: Nat, l: Nat, j: Nat) -> Real:
    return cg(A,j)*om(l)*NN(sw(l)+tg(j),0)
def lGX(A: Nat, l: Nat, j: Nat, k: Nat) -> Real:
    return CXX(A,l,j)*EXX(k,l,j) if CXX(A,l,j) < 0 else CXX(A,l,j)*EXX(k+1,l,j) if k+1 < 200000 else CXX(A,l,j) if BXX(l,j) <= 0 else 0
def cb(z: Real, e: Real, k: Nat) -> Real:
    return 0 if k == 0 else z/rg(k)-e*iv(k)**2
assert all(all(cb(ZZ(A),eta(A),k) <= c0(A)+sum((lN(vc(m),Vs(m),0,k) if vA(m) == A else 0) for m in range(nV))+sum(sum(lGX(A,l,j,k) for l in range(30)) for j in range(6))+(sum(sum(lN(abs(ol(b))*lc(b,A,j),ls(b)+tl(j),abs(gam(b)),k) for j in range(3))+lo(-abs(ol(b))*NN(ls(b),0)/2,2*abs(gam(b)),k) for b in range(nB)) if A < 3 else 0) for A in range(10)) for k in range(200000))
assert all(0 <= e0()+iv(k)+sum(lN(-om(l),sw(l),0,k) for l in range(30))+sum(lN(-abs(ol(b))*lam(b),ls(b),abs(gam(b))/2,k) for b in range(nB)) for k in range(200000))
assert all(sw(0) <= sw(l+1) for l in range(29))
assert all(0 <= om(0)+sum(lo(om(l+1),sw(l+1)-sw(0),k) for l in range(29)) for k in range(200000))
assert all(all(exp(-(2*abs(gam(b)))*(k/10000)**2)+2*exp(-(2*abs(gam(b)))*(2.89-(real(k)+1)/10000)**2) <= lam(b) for k in range(14451)) for b in range(nB))
assert all(1/(4*th*rg(k)**2+kap()) <= eps()+sum(lo(rr(l),tt(l),k) for l in range(nK)) for k in range(200000))
def pl(y: Real, h: Real) -> Real:
    @table(nP)
    def e(m: Nat) -> Real:
        return pc(m)*exp(-abs(pb(m))*y)
    return (sum(e(m) for m in range(nP))-abs(sum(e(m)*abs(pb(m)) for m in range(nP)))*h-sum(abs(e(m))*abs(pb(m))**2 for m in range(nP))*h**2)*sum(rr(l)*exp(-abs(td(l))*(y+h)) for l in range(nK))
def hh(k: Nat) -> Real:
    return (rg(k+1)**2-rg(k)**2)/6
assert all(all(1 <= pl(rg(k)**2+j*hh(k),hh(k)) for j in range(6)) for k in range(199999))
assert 0 <= sum(lo(pc(m),abs(pb(m)),199999) for m in range(nP)) and 1 <= sum(lo(pc(m),abs(pb(m)),199999) for m in range(nP))*sum(lo(rr(l),abs(td(l)),199999) for l in range(nK))
assert all(cb(1,0.0000001,k) <= u0()+sum(lN(uc(l),us(l),0,k) for l in range(nU)) for k in range(200000))
assert all(0 <= d0()+iv(k)+sum(lN(-dc(l),dw(l),0,k) for l in range(nD)) for k in range(200000))
def Rv(a: Nat, b: Nat) -> Real:
    return Ro(a,b)*sum(vc(m)*o0(Rps(a,b),Rpx(a,b),Rpy(a,b),Rpz(a,b),Vs(m),Vx(m),Vy(m),Vz(m)) for m in range(nV))
def Lv(a: Nat, b: Nat) -> Real:
    return Lo(a,b)*sum(vc(m)*o0(Lps(a,b),Lpx(a,b),Lpy(a,b),Lpz(a,b),Vs(m),Vx(m),Vy(m),Vz(m)) for m in range(nV))
assert all(0 <= dR(i) and all(dR(i) <= dR(j) for j in range(i+1)) for i in range(nR))
@table(nR,nR)
def Bt(a: Nat, i: Nat) -> Real:
    return BR(i,a)
@table(nR,nR)
def Bd(a: Nat, i: Nat) -> Real:
    return dR(i)*BR(i,a)
assert psd(nR,lambda a,b: sum(Bt(a,i)*Bt(b,i) for i in range(nR))-sum(pc(m)*NN(Rs(a)+Rs(b)+(abs(pb(m))-s0),ds(Rx(a),Ry(a),Rz(a),Rx(b),Ry(b),Rz(b))) for m in range(nP)))
assert psd(nR,lambda a,b: Rv(a,b)-sum(Bd(a,i)*Bt(b,i) for i in range(nR))-(0.00000000000000000001 if a == b else 0))
assert all(s0 < Rs(a) for a in range(nR))
@table(nV,nV)
def Vd(i: Nat, j: Nat) -> Real:
    return ds(Vx(i),Vy(i),Vz(i),Vx(j),Vy(j),Vz(j))
@table(nK,nK,nK)
def st(a: Nat, b: Nat, c: Nat) -> Real:
    return tt(b)*tt(c)/(tt(a)+tt(b)+tt(c))
@table(nK,nK,nK)
def sc(a: Nat, b: Nat, c: Nat) -> Real:
    return rr(a)*rr(b)*rr(c)*NN(tt(a)+tt(b)+tt(c),0)*NN(1,0)
def t3(u: Real, v: Real, w: Real, p: Real, q: Real, r: Real) -> Real:
    return NN(u*v+(u+v)*w,w*p+u*q+v*r)
def TT(i: Nat, j: Nat, k: Nat) -> Real:
    p = Vd(i,j)
    q = Vd(j,k)
    r = Vd(i,k)
    return vc(i)*vc(j)*vc(k)*sum(sum(sum(sc(a,b,c)*t3(Vs(i)+st(a,b,c),Vs(j)+st(b,c,a),Vs(k)+st(c,a,b),p,q,r) for c in range(nK)) for b in range(nK)) for a in range(nK))
@table(nL,nL)
def LH(a: Nat, b: Nat) -> Real:
    return 4*th*o1(Ls(a),Lx(a),Ly(a),Lz(a),Ls(b),Lx(b),Ly(b),Lz(b))+kap()*Lo(a,b)-Lv(a,b)
assert all(0 < dL(i) for i in range(12))
assert psd(12,lambda i,j: -sum(sum(CL(i,a)*CL(j,b)*LH(a,b) for b in range(nL)) for a in range(nL))-(dL(i) if i == j else 0))
def LX(a: Nat, b: Nat) -> Real:
    return sum(vc(m)*o0(Vs(m),Vx(m),Vy(m),Vz(m),Ls(b),Lx(b),Ly(b),Lz(b))*o1(Ls(a),Lx(a),Ly(a),Lz(a),Vs(m)*Ls(b)/(Vs(m)+Ls(b)),(Ls(b)*Vx(m)+Vs(m)*Lx(b))/(Vs(m)+Ls(b)),(Ls(b)*Vy(m)+Vs(m)*Ly(b))/(Vs(m)+Ls(b)),(Ls(b)*Vz(m)+Vs(m)*Lz(b))/(Vs(m)+Ls(b))) for m in range(nV))
@table(nV,nV)
def VW(m: Nat, n: Nat) -> Real:
    return wt(m,n)*vc(m)*vc(n)*Vo(m,n)
def L2(a: Nat, b: Nat) -> Real:
    return 16*th**2*o2(Ls(a),Lx(a),Ly(a),Lz(a),Ls(b),Lx(b),Ly(b),Lz(b))+8*th*kap()*o1(Ls(a),Lx(a),Ly(a),Lz(a),Ls(b),Lx(b),Ly(b),Lz(b))+kap()**2*Lo(a,b)-2*kap()*Lv(a,b)-4*th*(LX(a,b)+LX(b,a))+Lo(a,b)*sum(sum(VW(m,n)*o0(Lps(a,b),Lpx(a,b),Lpy(a,b),Lpz(a,b),Vps(m,n),Vpx(m,n),Vpy(m,n),Vpz(m,n)) for n in range(m+1)) for m in range(nV))
DG = sum(sum(sum(sum(cg(A,i)*cg(B,j)*sum(om(l)*NN(tg(i)+tg(j)+sw(l),ds(RX(A),RY(A),RZ(A),RX(B),RY(B),RZ(B))) for l in range(30)) for j in range(6)) for B in range(10)) for i in range(6)) for A in range(10))
def DB(b: Nat, A: Nat) -> Real:
    return sum(sum(lc(b,A,i)*lc(b,A,j)*NN(tl(i)+tl(j)+ls(b),0) for j in range(3)) for i in range(3))
EN = sum(sum(ZZ(B)*ZZ(A)/sqrt(ds(RX(B),RY(B),RZ(B),RX(A),RY(A),RZ(A))) for B in range(A)) for A in range(10))
CC = DG/2+12*sum(om(l)*NN(sw(l),0) for l in range(30))+sum(sum(abs(ol(b))*DB(b,A)/2 for A in range(3)) for b in range(nB))+276*e0()
@table(12,nH)
def SC(k: Nat, a: Nat) -> Real:
    return sum(Ho(a,b)*CH(k,b) for b in range(nH))
@table(12,nH)
def OO(k: Nat, a: Nat) -> Real:
    @table(12)
    def p(j: Nat) -> Real:
        return sum(OO(j,e)*SC(k,e) for e in range(nH)) if j < k else 0
    @table(nH)
    def v(b: Nat) -> Real:
        return CH(k,b)-sum((p(j)*OO(j,b) if j < k else 0) for j in range(k))
    return v(a)/sqrt(sum(sum(v(b)*v(e)*Ho(b,e) for e in range(nH)) for b in range(nH)))
assert all(0 < sum(sum(OO(k,a)*OO(k,b)*Ho(a,b) for b in range(nH)) for a in range(nH)) for k in range(12))
@table(nH,nH)
def PP(a: Nat, b: Nat) -> Real:
    return sum(OO(k,a)*OO(k,b) for k in range(12))
ET = sum(sum(PP(a,b)*(4*o1(Hs(a),Hx(a),Hy(a),Hz(a),Hs(b),Hx(b),Hy(b),Hz(b))) for b in range(nH)) for a in range(nH))
EV = sum(sum(PP(a,b)*(Ho(a,b)*sum(sum(ZZ(A)*dc(l)*o0(Hps(a,b),Hpx(a,b),Hpy(a,b),Hpz(a,b),dw(l),RX(A),RY(A),RZ(A)) for l in range(nD)) for A in range(10))) for b in range(nH)) for a in range(nH))
def ER(a: Nat, b: Nat, c: Nat, d: Nat) -> Real:
    s = Hps(a,b)+Hps(c,d)
    y = ds(Hpx(a,b),Hpy(a,b),Hpz(a,b),Hpx(c,d),Hpy(c,d),Hpz(c,d))
    return Ho(a,b)*Ho(c,d)*sum(uc(l)*NN(s+us(l),y) for l in range(nU))
EE = sum(sum(wt(a,c)*sum(sum(wt(a,b)*wt(c,d)*((4*PP(a,b)*PP(c,d)-PP(a,d)*PP(b,c)-PP(a,c)*PP(b,d))*ER(a,b,c,d)) for d in range(c+1)) for b in range(a+1)) for c in range(a+1)) for a in range(nH))
assert show((1/2+92*0.0000001)*2*ET-2*EV+EE/2+276*u0()+600*d0()+EN) < -120.850767
assert show(sum(sum(sum((1 if i == k else 3 if i == j or j == k else 6)*TT(i,j,k) for k in range(j+1)) for j in range(i+1)) for i in range(nV))) < show(sum((tau if i == 12 else dR(i))**3 for i in range(nR)))
EL = sum(sum(wt(a,b)*(sum(CL(i,a)*CL(i,b)/dL(i) for i in range(12))*L2(a,b)) for b in range(a+1)) for a in range(nL))
assert -135.887214 <= show(EN-CC-24*sum(c0(A) for A in range(10))-24*kap()-2*EL)
```

## Proof

Comments that start with `-->` or `/->` are Lean's own output: what is new in the first goal and its hypotheses before the next tactic, apart from very long entries. In them, … is a subterm that hasn't changed since that goal or hypothesis was last shown.

```lean
open MeasureTheory Numerics Finset Real
open scoped RealInnerProductSpace FourierTransform
set_option maxRecDepth 10000
set_option maxHeartbeats 1000000
noncomputable section
abbrev SS := SchwartzMap Space ℝ
@[fun_prop] def BC {X} [TopologicalSpace X] (f : X → ℝ) : Prop := Continuous f ∧ ∃ C, ∀ x, ‖f x‖ ≤ C
section
variable {X : Type*} [TopologicalSpace X] {f g : X → ℝ}
@[fun_prop] lemma BC.const (c : ℝ) : BC fun _ : X => c := ⟨continuous_const,_,fun _ => le_rfl⟩
@[fun_prop] lemma BC.add (a : BC f) (b : BC g) : BC fun x => f x+g x := by
  obtain ⟨a,C,c⟩ := a; obtain ⟨b,D,d⟩ := b
  exact ⟨a.add b,_,fun x => norm_add_le_of_le (c x) (d x)⟩
@[fun_prop] lemma BC.sub (a : BC f) (b : BC g) : BC fun x => f x-g x := by
  obtain ⟨a,C,c⟩ := a; obtain ⟨b,D,d⟩ := b
  exact ⟨a.sub b,_,fun x => norm_sub_le_of_le (c x) (d x)⟩
@[fun_prop] lemma BC.mul (a : BC f) (b : BC g) : BC fun x => f x*g x := by
  obtain ⟨a,C,c⟩ := a; obtain ⟨b,D,d⟩ := b
  exact ⟨a.mul b,_,fun x => norm_mul_le_of_le (c x) (d x)⟩
@[fun_prop] lemma BC.sum {ι : Type*} (s : Finset ι) {f : ι → X → ℝ} (h : ∀ i, BC (f i)) : BC fun x => ∑ i ∈ s, f i x := by
  classical
  induction s using Finset.induction with
  | empty => simpa using BC.const 0
  | insert a s n t => simpa [sum_insert n] using (h a).add t
lemma BC.int [MeasurableSpace X] [OpensMeasurableSpace X] {μ : Measure X} (a : BC f) (b : Integrable g μ) : Integrable (fun x => f x*g x) μ :=
  b.bdd_mul a.1.aestronglyMeasurable (.of_forall a.2.choose_spec)
@[fun_prop] lemma BC.ss (f : SS) {u : X → Space} (h : Continuous u) : BC fun x => f (u x) :=
  ⟨f.continuous.comp h,_,fun x => SchwartzMap.norm_le_seminorm ℝ f _⟩
end
section
variable {X : Type*} [MeasureSpace X] {f g : X → ℝ} {a b : ℝ}
def HI (f : X → ℝ) (a : ℝ) := Integrable f ∧ ∫ x, f x = a
lemma hi (h : Integrable f) : HI f (∫ x, f x) := ⟨h,rfl⟩
lemma HI.add (h : HI f a) (k : HI g b) : HI (fun x => f x+g x) (a+b) := ⟨h.1.add k.1,by rw [integral_add h.1 k.1,h.2,k.2]⟩
lemma HI.sub (h : HI f a) (k : HI g b) : HI (fun x => f x-g x) (a-b) := ⟨h.1.sub k.1,by rw [integral_sub h.1 k.1,h.2,k.2]⟩
lemma HI.mul (h : HI f a) (c : ℝ) : HI (fun x => c*f x) (c*a) := ⟨h.1.const_mul c,by rw [integral_const_mul,h.2]⟩
lemma HI.sum' {ι : Type*} (s : Finset ι) {f : ι → X → ℝ} {a : ι → ℝ} (h : ∀ i ∈ s, HI (f i) (a i)) : HI (fun x => ∑ i ∈ s, f i x) (∑ i ∈ s, a i) := …  -- left out, as it's much like another proof
lemma HI.sum {ι : Type*} (s : Finset ι) {f : ι → X → ℝ} {a : ι → ℝ} (h : ∀ i, HI (f i) (a i)) : HI (fun x => ∑ i ∈ s, f i x) (∑ i ∈ s, a i) := HI.sum' s fun i _ => h i
lemma HI.of (h : HI f a) (e : ∀ x, g x=f x) : HI g a := by rwa [funext e]
lemma HI.to (h : HI f a) (e : ∀ x, g x=f x) (k : b=a) : HI g b := k ▸ h.of e
lemma HI.le (h : HI f a) (k : HI g b) (e : ∀ᵐ x, f x ≤ g x) : a ≤ b := by rw [←h.2,←k.2]; exact integral_mono_ae h.1 k.1 e
lemma HI.pos (h : HI f a) (e : ∀ x, 0 ≤ f x) : 0 ≤ a := h.2 ▸ integral_nonneg e
end
macro "sc1" : tactic => `(tactic| refine Finset.sum_congr rfl fun _ _ => ?_)
macro "scr" : tactic => `(tactic| ((repeat (first | ring1 | sc1)); done))
lemma NN0 (s d) : NN s d = NN s 0*exp (-d/s) := by simp [NN]; /-> ⊢ rexp (-d / s) / (π * s * √(π * s)) = (√(π * s))⁻¹ * (s⁻¹ * π⁻¹) * rexp (-d / s) -/ ring
lemma NNp {s} (h : 0<s) (d) : 0<NN s d := by unfold NN; /-> ⊢ 0 < have u := π * s; rexp (-d / s) / (u * √u) -/ positivity
lemma NNle {s d} (h : 0<s) (k : 0≤d) : NN s d ≤ NN s 0 := by unfold NN; dsimp only; /-> ⊢ rexp (-d / s) / (π * s * √(π * s)) ≤ rexp (-0 / s) / (π * s * √(π * s)) -/ gcongr
lemma NNm {s t u v a b c d : ℝ} (hs : 0<s) (hu : 0<u) (h : s*t=u*v) (k : a/s+b/t=c/u+d/v) : NN s a*NN t b=NN u c*NN v d := by
  have e (s t a b : ℝ) (hs : 0<s) : NN s a*NN t b=exp (-(a/s+b/t))/(π*π*(s*t)*√(π*π*(s*t))) := by
    rw [mul_mul_mul_comm π,sqrt_mul (by positivity)]; simp only [NN,neg_add,exp_add,neg_div]; /-> ⊢ rexp (-(a / s)) / (π * s * √(π * s)) * (rexp (-(b / t)) / (π * t * √(π * t))) = rexp (-(a / s)) * rexp (-(b / t)) / (π * s * (π * t) * (√(π * s) * √(π * t))) -/ ring
  rw [e _ _ _ _ hs,e _ _ _ _ hu,h,k]
structure Ga where
  (s x y z : ℝ)
  p : 0<s
def Ga.c (a : Ga) : Space := !₂[a.x,a.y,a.z]
def ga (s : ℝ) (h : 0<s) (c : Space) : Ga := ⟨s,c 0,c 1,c 2,h⟩
@[simp] lemma gac (s h c) : (ga s h c).c=c := by ext i; /-> i : Fin 3  ⊢ (ga s h c).c.ofLp i = c.ofLp i -/ fin_cases i <;> rfl
@[simp] lemma gas (s h c) : (ga s h c).s=s := rfl
def dd (x y : Space) := ds (x 0) (x 1) (x 2) (y 0) (y 1) (y 2)
lemma ddn (x y) : dd x y=‖x-y‖^2 := by simp [dd,ds,EuclideanSpace.norm_sq_eq,Fin.sum_univ_three]
lemma ddc (x y) : dd x y=dd y x := by simp [ddn,norm_sub_rev]
@[simp] lemma dd0 (x) : dd x x=0 := by simp [ddn]
def ov (a b : Ga) := NN (a.s+b.s) (dd a.c b.c)
def pr (a b : Ga) : Ga := ⟨a.s*b.s/(a.s+b.s),(b.s*a.x+a.s*b.x)/(a.s+b.s),(b.s*a.y+a.s*b.y)/(a.s+b.s),(b.s*a.z+a.s*b.z)/(a.s+b.s),by have := a.p; have := b.p; positivity⟩
lemma gex {s : ℝ} (h : 0<s) : ∃ f : SS, ∀ x, f x=exp (-s⁻¹*‖x‖^2) := …  -- left out, as it's proved elsewhere
lemma gex2 (a : Ga) : ∃ f : SS, ∀ x, f x=NN a.s (dd x a.c) := by
  obtain ⟨f,h⟩ := gex a.p
  --> f : SS;  h : ∀ (x : Space), f x = rexp (-a.s⁻¹ * ‖x‖ ^ 2)
  refine ⟨NN a.s 0 • f.compSubConstCLM ℝ a.c,fun x => ?_⟩
  --> x : Space  ⊢ (NN a.s 0 • (SchwartzMap.compSubConstCLM ℝ a.c) f) x = NN a.s (dd x a.c)
  rw [NN0 _ (dd _ _),ddn]; change _*f (x-a.c)=_; rw [h]; congr 2; /-> ⊢ -a.s⁻¹ * ‖x - a.c‖ ^ 2 = -‖x - a.c‖ ^ 2 / a.s -/ ring
def G (a : Ga) : SS := (gex2 a).choose
lemma Ge (a x) : G a x=NN a.s (dd x a.c) := (gex2 a).choose_spec x
lemma Gm (a b x) : G a x*G b x=ov a b*G (pr a b) x := by
  have := a.p; have := b.p
  --> this✝ : 0 < a.s;  this : 0 < b.s
  simp only [Ge,ov]; apply NNm a.p (by positivity)
  --> ⊢ a.s * b.s = (a.s + b.s) * (pr a b).s
  · simp only [pr]; /-> ⊢ a.s * b.s = (a.s + b.s) * (a.s * b.s / (a.s + b.s)) -/ field_simp
  --> ⊢ dd x a.c / a.s + dd x b.c / b.s = dd a.c b.c / (a.s + b.s) + dd x (pr a b).c / (pr a b).s
  · simp [pr,dd,ds,Ga.c]; field_simp; /-> ⊢ (((x.ofLp 0 - a.x) ^ 2 + (x.ofLp 1 - a.y) ^ 2 + (x.ofLp 2 - a.z) ^ 2) * b.s + a.s * ((x.ofLp 0 - b.x) ^ 2 + (x.ofLp 1 - b.y) ^ 2 + (x.ofLp 2 - b.z) ^ 2)) * (a.s + b.s) = a.s * b.s * ((a.x - b.x) ^ 2 + (a.y - b.y) ^ 2 + (a.z - b.z) ^ 2) + ((x.ofLp 0 * (a.s + b.s) - (a.x * b.s + a.s * b.x)) ^ 2 + (x.ofLp 1 * (a.s + b.s) - (a.y * b.s + a.s * b.y)) ^ 2 + (x.ofLp 2 * (a.s + b.s) - (a.z * b.s + a.s * b.z)) ^ 2) -/ ring
lemma r32 {x : ℝ} (h : 0<x) : x^(3/2:ℝ)=x*√x := by
  rw [show (3/2:ℝ)=1+1/2 by norm_num,rpow_add h,rpow_one,sqrt_eq_rpow]
lemma G1 (a) : HI (G a) 1 := by
  refine ⟨(G a).integrable,?_⟩
  --> ⊢ ∫ (x : Space), (G a) x = 1
  have p := a.p
  --> p : 0 < a.s
  simp only [Ge,ddn,NN,integral_div]
  --> ⊢ (∫ (a_1 : Space), rexp (-‖a_1 - a.c‖ ^ 2 / a.s)) / (π * a.s * √(π * a.s)) = 1
  rw [integral_sub_right_eq_self (fun x : Space => exp (-‖x‖^2/a.s))]
  --> ⊢ (∫ (x : Space), rexp (-‖x‖ ^ 2 / a.s) ∂volume) / (π * a.s * √(π * a.s)) = 1
  simp_rw [show ∀ d : ℝ, -d/a.s= -a.s⁻¹*d by intro d; /-> d : ℝ -/ ring]
  --> ⊢ (∫ (x : Space), rexp (-a.s⁻¹ * ‖x‖ ^ 2) ∂volume) / (π * a.s * √(π * a.s)) = 1
  rw [GaussianFourier.integral_rexp_neg_mul_sq_norm (by positivity)]
  --> ⊢ (π / a.s⁻¹) ^ (↑(Module.finrank ℝ Space) / 2) / (π * a.s * √(π * a.s)) = 1
  simp only [finrank_euclideanSpace_fin,div_inv_eq_mul,Nat.cast_ofNat]
  --> ⊢ (π * a.s) ^ (3 / 2) / (π * a.s * √(π * a.s)) = 1
  rw [r32 (by positivity),div_self (by positivity)]
lemma G2 (a b) : HI (fun x => G a x*G b x) (ov a b) := ((G1 _).mul _).to (Gm a b) (by simp)
lemma G3 (a b c) : HI (fun x => G a x*G b x*G c x) (ov a b*ov (pr a b) c) := ((G2 _ _).mul _).of fun x => by rw [Gm a b,mul_assoc]
def ml : SS →ₗ[ℝ] SS →ₗ[ℝ] SS := LinearMap.mk₂ ℝ (fun f g => SchwartzMap.pairing (ContinuousLinearMap.mul ℝ ℝ) f g) (by simp) (by simp) (by simp) (by simp)
@[simp] lemma mle (f g x) : ml f g x=f x*g x := rfl
def ip : SS →ₗ[ℝ] SS →ₗ[ℝ] ℝ := ml.compr₂ (SchwartzMap.integralCLM ℝ volume).toLinearMap
lemma ipi (f g : SS) : HI (fun x => f x*g x) (ip f g) := ⟨(ml f g).integrable,rfl⟩
lemma ipe (f g : SS) : ip f g=∫ x, f x*g x := rfl
lemma ipc (f g) : ip f g=ip g f := by simp only [ipe,mul_comm]
lemma ipG (a b) : ip (G a) (G b)=ov a b := (G2 a b).2
lemma ipm (v f g) : ip (ml v f) g=ip f (ml v g) := by simp only [ipe,mle]; congr 1; ext; /-> x✝ : Space  ⊢ v x✝ * f x✝ * g x✝ = f x✝ * (v x✝ * g x✝) -/ ring
@[simp] lemma ssum {ι : Type*} (s : Finset ι) (f : ι → SS) (x) : (∑ i ∈ s, f i) x=∑ i ∈ s, f i x := by simp
abbrev ee (k : Fin 3) : Space := EuclideanSpace.single k 1
def DD (k : Fin 3) : SS →ₗ[ℝ] SS := (LineDeriv.lineDerivOpCLM ℝ SS (ee k)).toLinearMap
lemma DDe (k f x) : DD k f x=fderiv ℝ f x (ee k) := rfl
def LL : SS →ₗ[ℝ] SS := -∑ k, DD k ∘ₗ DD k
lemma ipL (f g) : ip f (LL g)=∑ k, ip (DD k f) (DD k g) := by
  have this (k h) : ip f (DD k h)= -ip (DD k f) h := SchwartzMap.integral_mul_lineDerivOp_right_eq_neg_left f h (ee k)
  simp [LL,this]
lemma ipLc (f g) : ip (LL f) g=ip f (LL g) := by rw [ipc,ipL,ipL]; sc1; /-> x✝¹ : Fin 3;  x✝ : x✝¹ ∈ univ  ⊢ (ip ((DD x✝¹) g)) ((DD x✝¹) f) = (ip ((DD x✝¹) f)) ((DD x✝¹) g) -/ apply ipc
def cx : SS →L[ℝ] SchwartzMap Space ℂ := SchwartzMap.postcompCLM Complex.ofRealCLM
lemma cxe (f x) : cx f x=(f x:ℂ) := rfl
def FF (f : SS) : SchwartzMap Space ℂ := 𝓕 (cx f)
def Y (p : Space) := (π*‖p‖)^2
lemma Yp (p) : 0≤Y p := sq_nonneg _
@[fun_prop] lemma Yc : Continuous Y := by unfold Y; /-> ⊢ Continuous fun p => (π * ‖p‖) ^ 2 -/ fun_prop
def ch (x p : Space) : ℂ := Complex.exp ((-2*π*⟪x,p⟫:ℝ)*Complex.I)
@[simp] lemma chn (x p) : ‖ch x p‖=1 := Complex.norm_exp_ofReal_mul_I _
lemma FFe (f p) : FF f p=∫ x, f x • ch x p := by
  rw [FF,SchwartzMap.fourier_coe,Real.fourier_eq']; congr 1; ext x; /-> x : Space  ⊢ Complex.exp (↑(-2 * π * ⟪x, p⟫) * Complex.I) • (cx f) x = f x • ch x p -/ exact mul_comm _ _
lemma plan (f g) : HI (fun p => ⟪FF f p,FF g p⟫) (ip f g) := by
  have i (f g : SchwartzMap Space ℂ) : HI (fun p => ⟪f p,g p⟫) (∫ p, inner ℂ (f p) (g p)).re := by
    have : Integrable fun p => inner ℂ (f p) (g p) := g.integrable.mul_bdd (Complex.continuous_conj.comp f.continuous).aestronglyMeasurable (c:=SchwartzMap.seminorm ℝ 0 0 f) (.of_forall fun x => by simpa using SchwartzMap.norm_le_seminorm ℝ f x)
    exact ⟨this.re,integral_re this⟩
  refine (i _ _).to (fun _ => rfl) ?_
  --> ⊢ (ip f) g = (∫ (p : Space), inner ℂ ((FF f) p) ((FF g) p)).re
  rw [FF,FF,SchwartzMap.integral_inner_fourier_fourier,←(i _ _).2]; /-> ⊢ (ip f) g = ∫ (x : Space), (fun p => ⟪(cx f) p, (cx g) p⟫) x -/ simp [ipe,cxe,mul_comm]
lemma FD (k f p) : FF (DD k f) p=2*π*Complex.I*(p k)*FF f p := …  -- left out, as it's proved elsewhere
lemma FL (f p) : FF (LL f) p=(4*Y p) • FF f p := by
  have : FF (LL f) p= -∑ k, FF (DD k (DD k f)) p := by simp [LL,FF,Fin.sum_univ_three]
  rw [this]; simp [FD,Y,mul_pow,EuclideanSpace.norm_sq_eq,Fin.sum_univ_three]; ring_nf; /-> ⊢ -(↑π ^ 2 * Complex.I ^ 2 * ↑(p.ofLp 2) ^ 2 * (FF f) p * 4) - ↑π ^ 2 * Complex.I ^ 2 * (FF f) p * ↑(p.ofLp 1) ^ 2 * 4 - ↑π ^ 2 * Complex.I ^ 2 * (FF f) p * ↑(p.ofLp 0) ^ 2 * 4 = ↑π ^ 2 * ↑(p.ofLp 2) ^ 2 * (FF f) p * 4 + ↑π ^ 2 * (FF f) p * ↑(p.ofLp 1) ^ 2 * 4 + ↑π ^ 2 * (FF f) p * ↑(p.ofLp 0) ^ 2 * 4 -/ simp
lemma gch {b : ℝ} (h : 0<b) (p) : ∫ x : Space, exp (-b*‖x‖^2) • ch x p=((π/b*√(π/b)*exp (-Y p/b):ℝ):ℂ) := by
  convert GaussianFourier.integral_cexp_neg_mul_sq_norm_add (b:=b) h (-2*π*Complex.I) p using 1
  --> ⊢ … = ∫ (v : Space), Complex.exp (-↑b * ↑‖v‖ ^ 2 + -2 * ↑π * Complex.I * ↑⟪p, v⟫)
  · congr 1; ext x; simp [ch,←Complex.exp_add,real_inner_comm x]; /-> x : Space  ⊢ Complex.exp (-(↑b * ↑‖x‖ ^ 2) + -(2 * ↑π * ↑⟪x, p⟫ * Complex.I)) = Complex.exp (-(↑b * ↑‖x‖ ^ 2) + -(2 * ↑π * Complex.I * ↑⟪x, p⟫)) -/ ring_nf
  --> ⊢ … = (↑π / ↑b) ^ (↑(Module.finrank ℝ Space) / 2) * Complex.exp ((-2 * ↑π * Complex.I) ^ 2 * ↑‖p‖ ^ 2 / (4 * ↑b))
  · rw [←r32 (by positivity),Complex.ofReal_mul,Complex.ofReal_cpow (by positivity)]
    --> ⊢ ↑(π / b) ^ ↑(3 / 2) * ↑(rexp (-Y p / b)) = …
    congr 1; /-> ⊢ ↑(π / b) ^ ↑(3 / 2) = (↑π / ↑b) ^ (↑(Module.finrank ℝ Space) / 2) -/ · simp
    --> ⊢ ↑(rexp (-Y p / b)) = Complex.exp ((-2 * ↑π * Complex.I) ^ 2 * ↑‖p‖ ^ 2 / (4 * ↑b))
    simp [Y,mul_pow]; /-> ⊢ Complex.exp (-(↑π ^ 2 * ↑‖p‖ ^ 2) / ↑b) = Complex.exp (-(2 ^ 2 * ↑π ^ 2 * ↑‖p‖ ^ 2) / (4 * ↑b)) -/ ring_nf
lemma FG (a p) : FF (G a) p=exp (-a.s*Y p) • ch a.c p := by
  have h := a.p
  --> h : 0 < a.s
  rw [FFe,←integral_add_right_eq_self _ a.c]
  --> ⊢ ∫ (x : Space), (G a) (x + a.c) • ch (x + a.c) p ∂volume = rexp (-a.s * Y p) • ch a.c p
  have this (x) : G a (x+a.c) • ch (x+a.c) p=(NN a.s 0*ch a.c p)*(exp (-a.s⁻¹*‖x‖^2) • ch x p) := by
    rw [Ge,NN0]; simp only [ddn,add_sub_cancel_right,ch,inner_add_left,mul_add,Complex.ofReal_add,add_mul,Complex.exp_add,Complex.real_smul]; push_cast; /-> ⊢ ↑(NN a.s 0) * Complex.exp (-↑‖x‖ ^ 2 / ↑a.s) * (Complex.exp (-2 * ↑π * ↑⟪x, p⟫ * Complex.I) * Complex.exp (-2 * ↑π * ↑⟪a.c, p⟫ * Complex.I)) = ↑(NN a.s 0) * Complex.exp (-2 * ↑π * ↑⟪a.c, p⟫ * Complex.I) * (Complex.exp (-(↑a.s)⁻¹ * ↑‖x‖ ^ 2) * Complex.exp (-2 * ↑π * ↑⟪x, p⟫ * Complex.I)) -/ ring_nf
  simp_rw [this]; rw [integral_const_mul,gch (by positivity),mul_right_comm,←Complex.ofReal_mul,Complex.real_smul]
  --> ⊢ ↑(NN a.s 0 * (π / a.s⁻¹ * √(π / a.s⁻¹) * rexp (-Y p / a.s⁻¹))) * ch a.c p = ↑(rexp (-a.s * Y p)) * ch a.c p
  congr 2; simp only [NN,div_inv_eq_mul,neg_zero,zero_div,exp_zero]; /-> ⊢ 1 / (π * a.s * √(π * a.s)) * (π * a.s * √(π * a.s) * rexp (-Y p * a.s)) = rexp (-a.s * Y p) -/ field_simp
def cs (x y p : Space) : ℝ := ⟪ch x p,ch y p⟫
lemma csb (x y p) : |cs x y p|≤1 := (abs_real_inner_le_norm _ _).trans (by simp)
@[fun_prop] lemma csc (x y) : Continuous (cs x y) := by unfold cs ch; /-> ⊢ Continuous fun p => ⟪Complex.exp (↑(-2 * π * ⟪x, p⟫) * Complex.I), Complex.exp (↑(-2 * π * ⟪y, p⟫) * Complex.I)⟫ -/ fun_prop
lemma mint (k : ℕ) {s} (h : 0<s) : Integrable fun p => Y p^k*exp (-s*Y p) := by
  have : ∃ f, ∀ p, ‖FF f p‖=4^k*(Y p^k*exp (-s*Y p)) := by
    induction k with
    --> ⊢ ∃ f, ∀ (p : Space), ‖(FF f) p‖ = 4 ^ 0 * (Y p ^ 0 * rexp (-s * Y p))
    | zero => exact ⟨G (ga s h 0),fun p => by rw [FG,norm_smul]; /-> p : Space  ⊢ ‖rexp (-(ga s h 0).s * Y p)‖ * ‖ch (ga s h 0).c p‖ = 4 ^ 0 * (Y p ^ 0 * rexp (-s * Y p)) -/ simp⟩
    --> i : ∃ f, ∀ (p : Space), ‖(FF f) p‖ = 4 ^ k * (Y p ^ k * rexp (-s * Y p))
    --> ⊢ ∃ f, ∀ (p : Space), ‖(FF f) p‖ = 4 ^ (k + 1) * (Y p ^ (k + 1) * rexp (-s * Y p))
    | succ k i => obtain ⟨f,e⟩ := i; /-> f : SS;  e : ∀ (p : Space), ‖(FF f) p‖ = 4 ^ k * (Y p ^ k * rexp (-s * Y p)) -/ exact ⟨LL f,fun p => by rw [FL,norm_smul,e,norm_of_nonneg (by linarith [Yp p])]; /-> p : Space  ⊢ 4 * Y p * (4 ^ k * (Y p ^ k * rexp (-s * Y p))) = 4 ^ (k + 1) * (Y p ^ (k + 1) * rexp (-s * Y p)) -/ ring⟩
  obtain ⟨f,e⟩ := this
  --> f : SS;  e : ∀ (p : Space), ‖(FF f) p‖ = 4 ^ k * (Y p ^ k * rexp (-s * Y p))
  simpa [e] using ((FF f).integrable (μ:=volume)).norm.div_const (4^k)
lemma mi (k : ℕ) {s} (h : 0<s) (x y) : Integrable fun p => Y p^k*exp (-s*Y p)*cs x y p := (mint k h).mul_bdd (csc x y).aestronglyMeasurable (.of_forall (csb x y))
lemma M0 {s} (h : 0<s) (x y) : HI (fun p => exp (-s*Y p)*cs x y p) (NN s (dd x y)) := by
  refine ⟨by simpa using mi 0 h x y,?_⟩
  --> ⊢ ∫ (x_1 : Space), (fun p => rexp (-s * Y p) * cs x y p) x_1 = NN s (dd x y)
  have i : Integrable fun p => exp (-s*Y p) • ch p (y-x) := (mint 0 h).mono' (Continuous.aestronglyMeasurable (by unfold ch; fun_prop)) (.of_forall fun p => by rw [norm_smul]; /-> p : Space  ⊢ ‖rexp (-s * Y p)‖ * ‖ch p (y - x)‖ ≤ Y p ^ 0 * rexp (-s * Y p) -/ simp)
  have c (p) : cs x y p=(ch p (y-x)).re := by
    rw [cs,Complex.inner]; congr 1; simp only [ch,←Complex.exp_conj,←Complex.exp_add,map_mul,Complex.conj_ofReal,Complex.conj_I,inner_sub_right,real_inner_comm p]; push_cast; /-> ⊢ Complex.exp (-2 * ↑π * ↑⟪p, y⟫ * Complex.I + -2 * ↑π * ↑⟪p, x⟫ * -Complex.I) = Complex.exp (-2 * ↑π * (↑⟪p, y⟫ - ↑⟪p, x⟫) * Complex.I) -/ ring_nf
  have q := integral_re i
  --> q : ∫ (x_1 : Space), RCLike.re (rexp (-s * Y x_1) • ch x_1 (y - x)) = RCLike.re (∫ (x_1 : Space), rexp (-s * Y x_1) • ch x_1 (y - x))
  simp only [RCLike.re_to_complex,Complex.smul_re,←c,smul_eq_mul] at q
  --> q : ∫ (x_1 : Space), rexp (-s * Y x_1) * cs x y x_1 = (∫ (x_1 : Space), rexp (-s * Y x_1) • ch x_1 (y - x)).re
  rw [q]; simp_rw [show ∀ p, -s*Y p= -(s*π^2)*‖p‖^2 by intro p; unfold Y; /-> p : Space  ⊢ -s * (π * ‖p‖) ^ 2 = -(s * π ^ 2) * ‖p‖ ^ 2 -/ ring]
  --> ⊢ (∫ (x_1 : Space), rexp (-(s * π ^ 2) * ‖x_1‖ ^ 2) • ch x_1 (y - x)).re = NN s (dd x y)
  rw [gch (by positivity),Complex.ofReal_re,show π/(s*π^2)=(π*s)⁻¹ by field_simp,sqrt_inv,show -Y (y-x)/(s*π^2)= -dd x y/s by rw [ddc,ddn,Y]; /-> ⊢ -(π * ‖y - x‖) ^ 2 / (s * π ^ 2) = -‖y - x‖ ^ 2 / s -/ field_simp]
  --> ⊢ (π * s)⁻¹ * (√(π * s))⁻¹ * rexp (-dd x y / s) = NN s (dd x y)
  unfold NN; /-> ⊢ (π * s)⁻¹ * (√(π * s))⁻¹ * rexp (-dd x y / s) = have u := π * s; rexp (-dd x y / s) / (u * √u) -/ ring
lemma Ms (k : ℕ) (x y) (f : ℝ → ℝ) (H : ∀ s, 0<s → HI (fun p => Y p^k*exp (-s*Y p)*cs x y p) (f s)) {s v} (h : 0<s) (d : HasDerivAt f (-v) s) : HI (fun p => Y p^(k+1)*exp (-s*Y p)*cs x y p) v := by
  refine ⟨mi _ h x y,?_⟩
  --> ⊢ ∫ (x_1 : Space), (fun p => Y p ^ (k + 1) * rexp (-s * Y p) * cs x y p) x_1 = v
  have q := (hasDerivAt_integral_of_dominated_loc_of_deriv_le (F:=fun s p => Y p^k*exp (-s*Y p)*cs x y p) (F':=fun s p => -(Y p^(k+1)*exp (-s*Y p)*cs x y p)) (Ioi_mem_nhds (half_lt_self h)) (.of_forall fun s => Continuous.aestronglyMeasurable (by fun_prop)) (mi k h x y) (mi _ h x y).neg.1 (.of_forall fun p t ht => ?_) (mint (k+1) (half_pos h)) (.of_forall fun p t _ => ?_)).2
  --> q : HasDerivAt (fun n => ∫ (a : Space), Y a ^ k * rexp (-n * Y a) * cs x y a ∂volume) (∫ (a : Space), -(Y a ^ (k + 1) * rexp (-s * Y a) * cs x y a) ∂volume) s
  · have := q.unique (d.congr_of_eventuallyEq ((eventually_gt_nhds h).mono fun t h => (H t h).2))
    --> this : ∫ (a : Space), -(Y a ^ (k + 1) * rexp (-s * Y a) * cs x y a) ∂volume = -v
    rwa [integral_neg,neg_inj] at this
  --> p : Space;  t : ℝ;  ht : t ∈ Set.Ioi (s / 2)
  --> ⊢ ‖-(Y p ^ (k + 1) * rexp (-t * Y p) * cs x y p)‖ ≤ Y p ^ (k + 1) * rexp (-(s / 2) * Y p)
  · have := Yp p
    --> this : 0 ≤ Y p
    rw [norm_neg,norm_mul,norm_of_nonneg (by positivity)]
    --> ⊢ Y p ^ (k + 1) * rexp (-t * Y p) * ‖cs x y p‖ ≤ Y p ^ (k + 1) * rexp (-(s / 2) * Y p)
    refine (mul_le_of_le_one_right (by positivity) (csb x y p)).trans ?_
    --> ⊢ Y p ^ (k + 1) * rexp (-t * Y p) ≤ Y p ^ (k + 1) * rexp (-(s / 2) * Y p)
    gcongr; /-> ⊢ s / 2 ≤ t -/ exact le_of_lt ht
  --> p : Space;  t : ℝ;  x✝ : t ∈ Set.Ioi (s / 2)
  --> ⊢ HasDerivAt (fun x_1 => Y p ^ k * rexp (-x_1 * Y p) * cs x y p) (-(Y p ^ (k + 1) * rexp (-t * Y p) * cs x y p)) t
  · exact ((((hasDerivAt_neg t).mul_const (Y p)).exp.const_mul (Y p^k)).mul_const (cs x y p)).congr_deriv (by ring)
lemma Nd {s} (h : 0<s) (d) : HasDerivAt (NN · d) (-N1 s d) s := by
  have a := (hasDerivAt_id' s).const_mul π
  --> a : HasDerivAt (fun y => π * y) (π * 1) s
  refine (((hasDerivAt_const s (-d)).fun_div (hasDerivAt_id' s) h.ne').exp.fun_div (a.fun_mul (a.sqrt (by positivity))) (by positivity)).congr_deriv ?_
  --> ⊢ (rexp (-d / s) * ((0 * s - -d * 1) / s ^ 2) * (π * s * √(π * s)) - rexp (-d / s) * (π * 1 * √(π * s) + π * s * (π * 1 / (2 * √(π * s))))) / (π * s * √(π * s)) ^ 2 = -N1 s d
  simp only [N1,NN]; field_simp; rw [sq_sqrt (by positivity)]; /-> ⊢ (s * 0 - -d) * (s * π) * 2 - s * (s * π * 2 + s * π) = -(s * π * (s * 3 - d * 2)) -/ ring
lemma M1 {s} (h : 0<s) (x y) : HI (fun p => Y p^1*exp (-s*Y p)*cs x y p) (N1 s (dd x y)) := Ms 0 x y _ (fun s h => by simpa using M0 h x y) h (Nd h (dd x y))
lemma M2 {s} (h : 0<s) (x y) : HI (fun p => Y p^2*exp (-s*Y p)*cs x y p) (N2 s (dd x y)) := by
  refine Ms 1 x y _ (fun s h => M1 h x y) h ?_
  --> ⊢ HasDerivAt (fun s => N1 s (dd x y)) (-N2 s (dd x y)) s
  refine ((Nd h (dd x y)).fun_mul (((hasDerivAt_const s (3/2:ℝ)).fun_div (hasDerivAt_id' s) h.ne').fun_sub ((hasDerivAt_const s (dd x y)).fun_div (hasDerivAt_pow 2 s) (by positivity)))).congr_deriv ?_
  --> ⊢ -N1 s (dd x y) * (3 / 2 / s - dd x y / s ^ 2) + NN s (dd x y) * ((0 * s - 3 / 2 * 1) / s ^ 2 - (0 * s ^ 2 - dd x y * (↑2 * s ^ (2 - 1))) / (s ^ 2) ^ 2) = -N2 s (dd x y)
  simp only [N1,N2]; norm_num; field_simp; /-> ⊢ NN s (dd x y) * (-(3 * s - 2 * dd x y) ^ 2 + 2 * s * (-(3 * s) - -(2 ^ 2 * dd x y))) = -(NN s (dd x y) * ((3 * s - 2 * dd x y) ^ 2 + 3 * 2 * s ^ 2 - 2 ^ 3 * s * dd x y)) -/ ring
lemma ip1 (a b) : ip (G a) (LL (G b))=4*N1 (a.s+b.s) (dd a.c b.c) := by
  rw [←(plan _ _).2]; refine (((M1 (add_pos a.p b.p) _ _).mul 4).of fun p => ?_).2
  --> p : Space
  --> ⊢ ⟪(FF (G a)) p, (FF (LL (G b))) p⟫ = 4 * (Y p ^ 1 * rexp (-(a.s + b.s) * Y p) * cs a.c b.c p)
  simp only [FL,FG,real_inner_smul_left,real_inner_smul_right,cs,neg_add,add_mul,exp_add]; /-> ⊢ 4 * Y p * (rexp (-b.s * Y p) * (rexp (-a.s * Y p) * ⟪ch a.c p, ch b.c p⟫)) = 4 * (Y p ^ 1 * (rexp (-a.s * Y p) * rexp (-b.s * Y p)) * ⟪ch a.c p, ch b.c p⟫) -/ ring
lemma ip2 (a b) : ip (LL (G a)) (LL (G b))=16*N2 (a.s+b.s) (dd a.c b.c) := by
  rw [←(plan _ _).2]; refine (((M2 (add_pos a.p b.p) _ _).mul 16).of fun p => ?_).2
  --> p : Space
  --> ⊢ ⟪(FF (LL (G a))) p, (FF (LL (G b))) p⟫ = 16 * (Y p ^ 2 * rexp (-(a.s + b.s) * Y p) * cs a.c b.c p)
  simp only [FL,FG,real_inner_smul_left,real_inner_smul_right,cs,neg_add,add_mul,exp_add]; /-> ⊢ 4 * Y p * (rexp (-b.s * Y p) * (4 * Y p * (rexp (-a.s * Y p) * ⟪ch a.c p, ch b.c p⟫))) = 16 * (Y p ^ 2 * (rexp (-a.s * Y p) * rexp (-b.s * Y p)) * ⟪ch a.c p, ch b.c p⟫) -/ ring
lemma tri (n) (f : ℕ → ℕ → ℝ) (h : ∀ a b, f a b=f b a) : ∑ a ∈ range n, ∑ b ∈ range (a+1), wt a b*f a b=∑ a ∈ range n, ∑ b ∈ range n, f a b := by
  induction n with
  | zero => simp
  | succ n i =>
    rw [sum_range_succ,i]; simp only [sum_range_succ,sum_add_distrib,h _ n]
    rw [sum_congr rfl (f:=fun b => wt n b*f n b) (g:=fun b => 2*f n b) fun b m => by simp [wt,(mem_range.1 m).ne'],←mul_sum]; simp [wt]; ring
def mix (n : ℕ) (g : ℕ → Ga) (c : ℕ → ℝ) : SS := ∑ a ∈ range n, c a • G (g a)
lemma mixe (n g c x) : mix n g c x=∑ a ∈ range n, c a*G (g a) x := by simp [mix]
lemma bil {M : Type*} [AddCommGroup M] [Module ℝ M] (B : M →ₗ[ℝ] M →ₗ[ℝ] ℝ) (s : Finset ℕ) (f : ℕ → M) (c d : ℕ → ℝ) : B (∑ a ∈ s, c a • f a) (∑ a ∈ s, d a • f a)=∑ a ∈ s, ∑ b ∈ s, c a*d b*B (f a) (f b) := by
  simp only [map_sum,map_smul,LinearMap.sum_apply,LinearMap.smul_apply,smul_eq_mul,mul_sum]; rw [sum_comm]; /-> ⊢ ∑ y ∈ s, ∑ x ∈ s, d x * (c y * (B (f y)) (f x)) = ∑ a ∈ s, ∑ b ∈ s, c a * d b * (B (f a)) (f b) -/ scr
def Vg (a : ℕ) : Ga := ⟨Vs a,Vx a,Vy a,Vz a,exp_pos _⟩
def VV : SS := mix nV Vg vc
def RR (A : ℕ) : Space := !₂[RX A,RY A,RZ A]
def HH : SS →ₗ[ℝ] SS := th • LL+kap • LinearMap.id-ml VV
lemma HHe (f) : HH f=th • LL f+kap • f-ml VV f := rfl
lemma ipV (n g c a b) : ip (G a) (ml (mix n g c) (G b))=ov a b*∑ m ∈ range n, c m*ov (pr a b) (g m) := by
  refine ((HI.sum (range n) fun m => (G3 a b (g m)).mul (c m)).to (g:=fun x => G a x*(mix n g c x*G b x)) (fun x => ?_) ?_).2 <;> simp only [mixe,mul_sum,sum_mul] <;> scr

-- Left out here: 23 repetitive declarations (pos, et, va, …, LB).
def Cell (k : ℕ) (r : ℝ) := k<200000 ∧ rg k≤r ∧ (k+1<200000 → r≤rg (k+1))
lemma rgp (k) : 0≤rg k := by unfold rg; /-> ⊢ 0 ≤ 2 * (↑k / (200000 - ↑k)) ^ 2 -/ positivity
lemma cover (f : ℕ → ℝ) (r) (h : f 0≤r) (n) : ∃ k, k<n+1 ∧ f k≤r ∧ (k+1<n+1 → r≤f (k+1)) := by
  induction n with
  --> ⊢ ∃ k < 0 + 1, f k ≤ r ∧ (k + 1 < 0 + 1 → r ≤ f (k + 1))
  | zero => exact ⟨0,by simp [h]⟩
  | succ n i =>
    --> i : ∃ k < n + 1, f k ≤ r ∧ (k + 1 < n + 1 → r ≤ f (k + 1))
    --> ⊢ ∃ k < n + 1 + 1, f k ≤ r ∧ (k + 1 < n + 1 + 1 → r ≤ f (k + 1))
    obtain ⟨k,a,b,c⟩ := i
    --> k : ℕ;  a : k < n + 1;  b : f k ≤ r;  c : k + 1 < n + 1 → r ≤ f (k + 1)
    rcases le_total (f (n+1)) r with e|e
    --> e : f (n + 1) ≤ r
    · exact ⟨n+1,by simp [e]⟩
    --> e : r ≤ f (n + 1)
    · exact ⟨k,by omega,b,by grind⟩
lemma cell {r} (h : 0≤r) : ∃ k, Cell k r := cover rg r (by simpa [rg]) 199999
lemma Cell.l {k r} (h : Cell k r) (c) {b} (p : 0≤b) : lo c b k≤c*exp (-b*r^2) := by
  obtain ⟨_,a,d⟩ := h
  --> left✝ : k < 200000;  a : rg k ≤ r;  d : k + 1 < 200000 → r ≤ rg (k + 1)
  have := rgp k; have := this.trans a
  --> this✝ : 0 ≤ rg k;  this : 0 ≤ r
  unfold lo; simp only [neg_mul]; split_ifs with x y z
  --> x : c < 0  ⊢ c * rexp (-(b * rg k ^ 2)) ≤ c * rexp (-(b * r ^ 2))
  · exact mul_le_mul_of_nonpos_left (by gcongr) x.le
  --> x : ¬c < 0;  y : k + 1 < 200000  ⊢ c * rexp (-(b * rg (k + 1) ^ 2)) ≤ c * rexp (-(b * r ^ 2))
  · have := d y; have := not_lt.1 x; /-> this✝ : r ≤ rg (k + 1);  this : 0 ≤ c -/ gcongr
  --> x : ¬c < 0;  y : ¬k + 1 < 200000;  z : b ≤ 0  ⊢ c ≤ c * rexp (-(b * r ^ 2))
  · simp [le_antisymm z p]
  --> x : ¬c < 0;  y : ¬k + 1 < 200000;  z : ¬b ≤ 0  ⊢ 0 ≤ c * rexp (-(b * r ^ 2))
  · have := not_lt.1 x; /-> this : 0 ≤ c -/ positivity
lemma Cell.n {k r} (h : Cell k r) (c) {s b} (q : 0<s) (p : 0≤b) : lN c s b k≤c*NN s (r^2)*exp (-b*r^2) := by
  refine (h.l _ (by positivity)).trans_eq ?_
  --> ⊢ c * NN s 0 * rexp (-(1 / s + b) * r ^ 2) = c * NN s (r ^ 2) * rexp (-b * r ^ 2)
  rw [NN0 s (r^2)]; simp only [mul_assoc,←exp_add]; congr 3; /-> ⊢ -(1 / s + b) * r ^ 2 = -r ^ 2 / s + -b * r ^ 2 -/ ring
lemma Cell.z {k r} (h : Cell k r) (c) {s} (q : 0<s) : lN c s 0 k≤c*NN s (r^2) := by simpa using h.n c q le_rfl
lemma ivp (k) : 0 ≤ iv k := by have := rgp (k+1); unfold iv; /-> this : 0 ≤ rg (k + 1)  ⊢ 0 ≤ if k + 1 < 200000 then 1 / rg (k + 1) else 0 -/ positivity
lemma Cell.i {k r} (h : Cell k r) (p : 0<r) : iv k≤1/r := by
  unfold iv; split_ifs with a
  --> a : k + 1 < 200000  ⊢ 1 / rg (k + 1) ≤ 1 / r
  · exact one_div_le_one_div_of_le p (h.2.2 a)
  --> a : ¬k + 1 < 200000  ⊢ 0 ≤ 1 / r
  · positivity
lemma Cell.c {k r z e} (h : Cell k r) (p : 0<r) (a : 0≤e ∧ 0≤z ∧ z≤e*iv 0) : z/r-e*(1/r^2)≤cb z e k := by
  obtain ⟨a,b,c⟩ := a
  --> a : 0 ≤ e;  b : 0 ≤ z;  c : z ≤ e * iv 0
  have i := h.i p
  --> i : iv k ≤ 1 / r
  unfold cb; split_ifs with q
  --> q : k = 0  ⊢ z / r - e * (1 / r ^ 2) ≤ 0
  · subst q; calc _ = (z-e*(1/r))/r := by ring
      _ ≤ 0 := div_nonpos_of_nonpos_of_nonneg (by nlinarith) p.le
  --> q : ¬k = 0  ⊢ z / r - e * (1 / r ^ 2) ≤ z / rg k - e * iv k ^ 2
  · have : (0:ℝ)<200000-k := sub_pos.2 (mod_cast h.1)
    have : 0<rg k := by unfold rg; /-> ⊢ 0 < 2 * (↑k / (200000 - ↑k)) ^ 2 -/ positivity
    have := h.2.1; have := ivp k
    --> this✝ : rg k ≤ r;  this : 0 ≤ iv k
    rw [←one_div_pow]; /-> ⊢ z / r - e * (1 / r) ^ 2 ≤ z / rg k - e * iv k ^ 2 -/ gcongr
def kh (y : ℝ) := ∑ l ∈ range nK, rr l*exp (-tt l*y)
lemma khp (F : Facts) (y) : 0<kh y := sum_pos (fun _ _ => mul_pos (exp_pos _) (exp_pos _)) ⟨0,mem_range.2 F.pos.2.2.2.2.2⟩
lemma ttp (l) : 0<tt l := by unfold tt s0; /-> ⊢ 0 < rexp s0d + |td l| -/ positivity
lemma khr (F : Facts) (p) : 1/(4*th*Y p+kap)≤eps+kh (Y p) := by
  obtain ⟨k,h⟩ := cell (r:=π*‖p‖) (by positivity)
  --> k : ℕ;  h : Cell k (π * ‖p‖)
  obtain ⟨a,b,_⟩ := F.pos
  --> a : 0 < th;  b : 0 < kap;  right✝ : 0 ≤ eps ∧ 0 < tau ∧ 12 < nR ∧ 0 < nK
  refine le_trans ?_ ((F.res k h.1).trans (add_le_add le_rfl (sum_le_sum fun l _ => h.l _ (ttp l).le)))
  --> ⊢ 1 / (4 * th * Y p + kap) ≤ 1 / (4 * th * rg k ^ 2 + kap)
  have := h.2.1; have := rgp k; unfold Y; /-> this✝ : rg k ≤ π * ‖p‖;  this : 0 ≤ rg k  ⊢ 1 / (4 * th * (π * ‖p‖) ^ 2 + kap) ≤ 1 / (4 * th * rg k ^ 2 + kap) -/ gcongr
lemma tay (e b t h : ℝ) (hb : 0≤b) (ht : 0≤t) (l : t≤h) : e-e*b*t-|e| *b^2*h^2≤e*exp (-b*t) := by
  have p := mul_nonneg hb ht
  --> p : 0 ≤ b * t
  have a := add_one_le_exp (-b*t)
  --> a : -b * t + 1 ≤ rexp (-b * t)
  have c : exp (-b*t)*(b*t+1)≤1 := (mul_le_mul_of_nonneg_left (add_one_le_exp _) (exp_pos _).le).trans (by simp [←exp_add])
  have d : exp (-b*t)-1+b*t≤(b*t)^2 := by nlinarith [mul_nonneg p (sub_nonneg.2 a)]
  have f : (b*t)^2≤(b*h)^2 := by gcongr
  nlinarith [mul_nonneg (abs_nonneg e) (sub_nonneg.2 (d.trans f)),mul_nonneg (sub_nonneg.2 (neg_abs_le e)) (sub_nonneg.2 a)]
lemma khi (F : Facts) {r : ℝ} (hr : 0≤r) : 1≤(∑ m ∈ range nP, pc m*exp (-|pb m| *r^2))*∑ l ∈ range nK, rr l*exp (-|td l| *r^2) := by
  obtain ⟨k,h⟩ := cell hr
  --> k : ℕ;  h : Cell k r
  have rp (l) : 0≤rr l := (exp_pos _).le
  have kp (y) : 0≤∑ l ∈ range nK, rr l*exp (-|td l| *y) := sum_nonneg fun l _ => mul_nonneg (rp l) (exp_pos _).le
  by_cases e : k=199999
  --> e : k = 199999
  · subst e; /-> h : Cell 199999 r -/ exact F.p2.2.trans (mul_le_mul_of_nonneg (sum_le_sum fun _ _ => h.l _ (abs_nonneg _)) (sum_le_sum fun _ _ => h.l _ (abs_nonneg _)) F.p2.1 (kp _))
  --> e : ¬k = 199999
  obtain ⟨a,b,c⟩ := h
  --> a : k < 200000;  b : rg k ≤ r;  c : k + 1 < 200000 → r ≤ rg (k + 1)
  have c := c (by omega)
  --> c : r ≤ rg (k + 1)
  obtain ⟨j,j1,j2,j3⟩ := cover (fun j => rg k^2+j*hh k) (r^2) (by simp; nlinarith [rgp k]) 5
  --> j : ℕ;  j1 : j < 5 + 1;  j2 : rg k ^ 2 + ↑j * hh k ≤ r ^ 2
  --> j3 : j + 1 < 5 + 1 → r ^ 2 ≤ rg k ^ 2 + ↑(j + 1) * hh k
  have q := F.p1 k (by omega) j j1
  --> q : 1 ≤ pl (rg k ^ 2 + ↑j * hh k) (hh k)
  have u : r^2≤rg k^2+j*hh k+hh k := by
    by_cases z : j=5
    --> z : j = 5
    · subst z; unfold hh; push_cast; /-> j1 : 5 < 5 + 1;  j2 : rg k ^ 2 + ↑5 * hh k ≤ r ^ 2;  j3 : 5 + 1 < 5 + 1 → r ^ 2 ≤ rg k ^ 2 + ↑(5 + 1) * hh k;  q : 1 ≤ pl (rg k ^ 2 + ↑5 * hh k) (hh k)  ⊢ r ^ 2 ≤ rg k ^ 2 + 5 * ((rg (k + 1) ^ 2 - rg k ^ 2) / 6) + (rg (k + 1) ^ 2 - rg k ^ 2) / 6 -/ nlinarith
    --> z : ¬j = 5
    · have := j3 (by omega); push_cast at this; /-> this : r ^ 2 ≤ rg k ^ 2 + (↑j + 1) * hh k -/ linarith
  generalize rg k^2+j*hh k=y at *
  --> y : ℝ;  j2 : y ≤ r ^ 2;  q : 1 ≤ pl y (hh k);  u : r ^ 2 ≤ y + hh k
  simp only [pl] at q
  --> q : 1 ≤ (∑ x ∈ range nP, pc x * rexp (-|pb x| * y) - |∑ x ∈ range nP, pc x * rexp (-|pb x| * y) * |pb x|| * hh k - (∑ x ∈ range nP, |pc x * rexp (-|pb x| * y)| * |pb x| ^ 2) * hh k ^ 2) * ∑ l ∈ range nK, rr l * rexp (-|td l| * (y + hh k))
  refine q.trans (mul_le_mul_of_nonneg ?_ (sum_le_sum fun l _ => by have := rp l; simp only [neg_mul]; gcongr) (pos_of_mul_pos_left (one_pos.trans_le q) (kp _)).le (kp _))
  --> ⊢ ∑ x ∈ range nP, pc x * rexp (-|pb x| * y) - |∑ x ∈ range nP, pc x * rexp (-|pb x| * y) * |pb x|| * hh k - (∑ x ∈ range nP, |pc x * rexp (-|pb x| * y)| * |pb x| ^ 2) * hh k ^ 2 ≤ ∑ m ∈ range nP, pc m * rexp (-|pb m| * r ^ 2)
  have t := sum_le_sum (s:=range nP) fun m _ => (tay (pc m*exp (-|pb m| *y)) |pb m| (r^2-y) (hh k) (abs_nonneg _) (by linarith) (by linarith)).trans_eq (show _=pc m*exp (-|pb m| *r^2) by rw [mul_assoc,←exp_add]; congr 2; /-> ⊢ -|pb m| * y + -|pb m| * (r ^ 2 - y) = -|pb m| * r ^ 2 -/ ring)
  --> t : ∑ i ∈ range nP, (pc i * rexp (-|pb i| * y) - pc i * rexp (-|pb i| * y) * |pb i| * (r ^ 2 - y) - |pc i * rexp (-|pb i| * y)| * |pb i| ^ 2 * hh k ^ 2) ≤ ∑ i ∈ range nP, pc i * rexp (-|pb i| * r ^ 2)
  simp only [sum_sub_distrib,←sum_mul] at t
  --> t : ∑ x ∈ range nP, pc x * rexp (-|pb x| * y) - (∑ i ∈ range nP, pc i * rexp (-|pb i| * y) * |pb i|) * (r ^ 2 - y) - (∑ i ∈ range nP, …) * hh k ^ 2 ≤ …
  refine le_trans (sub_le_sub_right (sub_le_sub_left ?_ _) _) t
  --> ⊢ (∑ i ∈ range nP, pc i * rexp (-|pb i| * y) * |pb i|) * (r ^ 2 - y) ≤ …
  exact mul_le_mul (le_abs_self _) (by linarith) (by linarith) (abs_nonneg _)
section
variable {H : Type*} [NormedAddCommGroup H] [InnerProductSpace ℝ H] [CompleteSpace H]
lemma trace3 (μ : Measure Space) [IsFiniteMeasure μ] (v : Space → H) (c : Continuous v) (C) (b : ∀ x, ‖v x‖≤C) (n) (d : ℕ → ℝ)
    (h : ∀ m<n, ∀ z : Fin m → H, ∃ u, (∀ i, ⟪z i,u⟫=0) ∧ d m*‖u‖^2<∫ x, ⟪v x,u⟫^2 ∂μ) :
    ∑ i ∈ range n, d i^3≤∫ z, ∫ y, ∫ x, ⟪v y,v z⟫*⟪v x,v z⟫*⟪v x,v y⟫ ∂μ ∂μ ∂μ := by
  have bi (x u) : ‖⟪v x,u⟫‖≤C*‖u‖ := (norm_inner_le_norm _ _).trans (by gcongr; /-> x : Space;  u : H  ⊢ ‖v x‖ ≤ C -/ exact b x)
  have bc (u) : BC fun x => ⟪v x,u⟫ := ⟨by fun_prop,_,fun x => bi x u⟩
  have it {f : Space → ℝ} (h : BC f) : Integrable (fun x => f x^2) μ := by simpa [sq] using (h.mul h).int (integrable_const (μ:=μ) 1)
  have bb (u x) : ‖⟪v x,u⟫ • v x‖≤C*‖u‖*C := by rw [norm_smul]; /-> ⊢ ‖⟪v x, u⟫‖ * ‖v x‖ ≤ C * ‖u‖ * C -/ exact mul_le_mul (bi x u) (b x) (norm_nonneg _) ((norm_nonneg _).trans (bi x u))
  let K (u) := ∫ x, ⟪v x,u⟫ • v x ∂μ
  have k (w u) : ⟪w,K u⟫=∫ x, ⟪v x,u⟫*⟪v x,w⟫ ∂μ := by
    rw [←integral_inner (Integrable.of_bound (Continuous.aestronglyMeasurable (by fun_prop)) _ (.of_forall (bb u)))]
    --> ⊢ ∫ (x : Space), ⟪w, ⟪v x, u⟫ • v x⟫ ∂μ = ∫ (x : Space), ⟪v x, u⟫ * ⟪v x, w⟫ ∂μ
    simp only [real_inner_smul_right,real_inner_comm w]
  have ks (w u) : ⟪w,K u⟫=⟪u,K w⟫ := by simp only [k,mul_comm]
  have o : ∀ m≤n, ∃ e : Fin m → H, Orthonormal ℝ e ∧ ∑ i ∈ range m, d i^3≤∑ i, ⟪e i,K (e i)⟫^3 := by
    intro m; induction m with
    --> ⊢ 0 ≤ n → ∃ e, Orthonormal ℝ e ∧ ∑ i ∈ range 0, d i ^ 3 ≤ ∑ i, ⟪e i, K (e i)⟫ ^ 3
    | zero => exact fun _ => ⟨![],by simp,by simp⟩
    | succ m i =>
      --> m : ℕ;  i : m ≤ n → ∃ e, Orthonormal ℝ e ∧ ∑ i ∈ range m, d i ^ 3 ≤ ∑ i, ⟪e i, K (e i)⟫ ^ 3
      --> ⊢ m + 1 ≤ n → ∃ e, Orthonormal ℝ e ∧ ∑ i ∈ range (m + 1), d i ^ 3 ≤ ∑ i, ⟪e i, K (e i)⟫ ^ 3
      intro l
      --> l : m + 1 ≤ n
      obtain ⟨e,o,s⟩ := i (by omega)
      --> e : Fin m → H;  o : Orthonormal ℝ e;  s : ∑ i ∈ range m, d i ^ 3 ≤ ∑ i, ⟪e i, K (e i)⟫ ^ 3
      obtain ⟨u,p,q⟩ := h m l e
      --> u : H;  p : ∀ (i : Fin m), ⟪e i, u⟫ = 0;  q : d m * ‖u‖ ^ 2 < ∫ (x : Space), ⟪v x, u⟫ ^ 2 ∂μ
      have z : u≠0 := by rintro rfl; /-> p : ∀ (i : Fin m), ⟪e i, 0⟫ = 0;  q : d m * ‖0‖ ^ 2 < ∫ (x : Space), ⟪v x, 0⟫ ^ 2 ∂μ  ⊢ False -/ simp at q
      refine ⟨Matrix.vecCons (‖u‖⁻¹ • u) e,orthonormal_vecCons_iff.2 ⟨by simp [norm_smul,z],fun i => by rw [real_inner_smul_left,real_inner_comm,p,mul_zero],o⟩,?_⟩
      --> ⊢ ∑ i ∈ range (m + 1), d i ^ 3 ≤ ∑ i, ⟪Matrix.vecCons (‖u‖⁻¹ • u) e i, K (Matrix.vecCons (‖u‖⁻¹ • u) e i)⟫ ^ 3
      rw [sum_range_succ_comm,Fin.sum_univ_succ]
      --> ⊢ d m ^ 3 + ∑ x ∈ range m, d x ^ 3 ≤ ⟪Matrix.vecCons (‖u‖⁻¹ • u) e 0, K (Matrix.vecCons (‖u‖⁻¹ • u) e 0)⟫ ^ 3 + ∑ i, ⟪Matrix.vecCons (‖u‖⁻¹ • u) e i.succ, K (Matrix.vecCons (‖u‖⁻¹ • u) e i.succ)⟫ ^ 3
      refine add_le_add ((Odd.pow_le_pow (by decide)).2 ?_) s
      --> ⊢ d m ≤ ⟪Matrix.vecCons (‖u‖⁻¹ • u) e 0, K (Matrix.vecCons (‖u‖⁻¹ • u) e 0)⟫
      rw [k]; simp only [Matrix.cons_val_zero,real_inner_smul_right,←sq,mul_pow,integral_const_mul]
      --> ⊢ d m ≤ ‖u‖⁻¹ ^ 2 * ∫ (a : Space), ⟪v a, u⟫ ^ 2 ∂μ
      rw [inv_pow,le_inv_mul_iff₀ (by positivity)]; /-> ⊢ ‖u‖ ^ 2 * d m ≤ ∫ (a : Space), ⟪v a, u⟫ ^ 2 ∂μ -/ linarith
  obtain ⟨e,o,s⟩ := o n le_rfl
  --> e : Fin n → H;  o : Orthonormal ℝ e;  s : ∑ i ∈ range n, d i ^ 3 ≤ ∑ i, ⟪e i, K (e i)⟫ ^ 3
  have C0 := (norm_nonneg _).trans (b 0)
  --> C0 : 0 ≤ C
  have b2 (z x) : ‖⟪v x,v z⟫ • v x‖≤C*C*C := (bb _ _).trans (by gcongr; /-> z x : Space  ⊢ ‖v z‖ ≤ C -/ exact b z)
  have kc : BC fun z => ‖K (v z)‖ := ⟨(continuous_of_dominated (fun z => Continuous.aestronglyMeasurable (by fun_prop)) (fun z => .of_forall (b2 z)) (integrable_const _) (.of_forall fun x => by fun_prop)).norm,_,fun z => (norm_norm (K (v z))).trans_le (norm_integral_le_of_norm_le_const (.of_forall (b2 z)))⟩
  calc _ ≤ _ := s
    _ ≤ ∑ i, ∫ z, ⟪v z,K (e i)⟫^2 ∂μ := sum_le_sum fun i _ => by
      --> i : Fin n;  x✝ : i ∈ univ  ⊢ ⟪e i, K (e i)⟫ ^ 3 ≤ ∫ (z : Space), ⟪v z, K (e i)⟫ ^ 2 ∂μ
      have a : 0≤⟪e i,K (e i)⟫ := by rw [k]; /-> ⊢ 0 ≤ ∫ (x : Space), ⟪v x, e i⟫ * ⟪v x, e i⟫ ∂μ -/ exact integral_nonneg fun _ => mul_self_nonneg _
      have l := real_inner_mul_inner_self_le (e i) (K (e i))
      --> l : ⟪e i, K (e i)⟫ * ⟪e i, K (e i)⟫ ≤ ⟪e i, e i⟫ * ⟪K (e i), K (e i)⟫
      rw [real_inner_self_eq_norm_sq (e i),o.1 i] at l
      --> l : ⟪e i, K (e i)⟫ * ⟪e i, K (e i)⟫ ≤ 1 ^ 2 * ⟪K (e i), K (e i)⟫
      have k1 := k (e i) (e i); simp only [←sq] at k1
      --> k1 : ⟪e i, K (e i)⟫ = ∫ (x : Space), ⟪v x, e i⟫ ^ 2 ∂μ
      generalize ⟪e i,K (e i)⟫=t at *
      --> t : ℝ;  a : 0 ≤ t;  l : t * t ≤ 1 ^ 2 * ⟪K (e i), K (e i)⟫;  k1 : t = ∫ (x : Space), ⟪v x, e i⟫ ^ 2 ∂μ
      --> ⊢ t ^ 3 ≤ ∫ (z : Space), ⟪v z, K (e i)⟫ ^ 2 ∂μ
      have i1 : Integrable (fun x => ⟪v x,e i⟫*⟪v x,K (e i)⟫) μ := by simpa using ((bc (e i)).mul (bc (K (e i)))).int (integrable_const (μ:=μ) 1)
      have i2 := (it (bc (e i))).const_mul (t^2)
      --> i2 : Integrable (fun x => t ^ 2 * ⟪v x, e i⟫ ^ 2) μ
      have q := integral_mono (i1.const_mul (2*t)) (i2.add (it (bc (K (e i))))) fun x => by simp only [Pi.add_apply]; /-> x : Space  ⊢ 2 * t * (⟪v x, e i⟫ * ⟪v x, K (e i)⟫) ≤ t ^ 2 * ⟪v x, e i⟫ ^ 2 + ⟪v x, K (e i)⟫ ^ 2 -/ nlinarith only [sq_nonneg (t*⟪v x,e i⟫-⟪v x,K (e i)⟫)]
      --> q : ∫ (x : Space), 2 * t * (⟪v x, e i⟫ * ⟪v x, K (e i)⟫) ∂μ ≤ ∫ (x : Space), ((fun x => t ^ 2 * ⟪v x, e i⟫ ^ 2) + fun x => ⟪v x, K (e i)⟫ ^ 2) x ∂μ
      rw [integral_add' i2 (it (bc _)),integral_const_mul,integral_const_mul,←k,←k1] at q
      --> q : 2 * t * ⟪K (e i), K (e i)⟫ ≤ t ^ 2 * t + ∫ (a : Space), ⟪v a, K (e i)⟫ ^ 2 ∂μ
      nlinarith [mul_le_mul_of_nonneg_left l a]
    _ ≤ ∫ z, ‖K (v z)‖^2 ∂μ := by
      rw [←integral_finset_sum _ fun i _ => it (bc _)]
      --> ⊢ ∫ (a : Space), ∑ i, ⟪v a, K (e i)⟫ ^ 2 ∂μ ≤ ∫ (z : Space), ‖K (v z)‖ ^ 2 ∂μ
      refine integral_mono (integrable_finset_sum _ fun i _ => it (bc _)) (it kc) fun z => ?_
      --> z : Space  ⊢ ∑ i, ⟪v z, K (e i)⟫ ^ 2 ≤ ‖K (v z)‖ ^ 2
      simpa [ks (v z)] using o.sum_inner_products_le (s:=univ) (K (v z))
    _ = _ := by
      congr 1; ext z; rw [←real_inner_self_eq_norm_sq,k]; /-> z : Space  ⊢ ∫ (x : Space), ⟪v x, v z⟫ * ⟪v x, K (v z)⟫ ∂μ = … -/ simp only [k,mul_assoc,integral_const_mul]
end
def T3 (u v w : ℝ) (x y z : Space) := NN 1 0*t3 u v w (dd x y) (dd y z) (dd x z)
lemma T3c (u v w x y z) : T3 u v w x y z=T3 v w u y z x := by unfold T3 t3; rw [ddc y x,ddc z x]; /-> ⊢ NN 1 0 * NN (u * v + (u + v) * w) (w * dd x y + u * dd y z + v * dd x z) = NN 1 0 * NN (v * w + (v + w) * u) (u * dd y z + v * dd x z + w * dd x y) -/ congr 2 <;> ring
lemma T3i (a b c : Ga) : HI (fun p => G a p*G b p*G c p) (T3 a.s b.s c.s a.c b.c c.c) := by
  have := a.p; have := b.p; have := c.p
  --> this✝¹ : 0 < a.s;  this✝ : 0 < b.s;  this : 0 < c.s
  refine (G3 a b c).to (fun _ => rfl) (NNm one_pos (by positivity) ?_ ?_)
  --> ⊢ 1 * (a.s * b.s + (a.s + b.s) * c.s) = (a.s + b.s) * ((pr a b).s + c.s)
  · simp only [pr]; /-> ⊢ 1 * (a.s * b.s + (a.s + b.s) * c.s) = (a.s + b.s) * (a.s * b.s / (a.s + b.s) + c.s) -/ field_simp
  --> ⊢ 0 / 1 + (c.s * dd a.c b.c + a.s * dd b.c c.c + b.s * dd a.c c.c) / (a.s * b.s + (a.s + b.s) * c.s) = dd a.c b.c / (a.s + b.s) + dd (pr a b).c c.c / ((pr a b).s + c.s)
  · simp [pr,dd,ds,Ga.c]; field_simp; ring
lemma conv (a : Ga) {u} (h : 0<u) (p) : HI (fun x => G a x*NN u (dd p x)) (G (ga _ (add_pos a.p h) a.c) p) :=
  (G2 a (ga u h p)).to (fun x => by simp [Ge,ddc p]) (by simp [Ge,ov,ddc p])
lemma T3s (a : Ga) {u v w} (hu : 0<u) (hv : 0<v) (hw : 0<w) (y z) : HI (fun x => G a x*T3 u v w x y z) (T3 v w (a.s+u) y z a.c) := by
  let f := ml (G (ga v hv y)) (G (ga w hw z))
  have i := ((G a).integrable (μ:=volume)).convolution_integrand (ContinuousLinearMap.mul ℝ ℝ) ((G (ga u hu 0)).integrable (μ:=volume))
  --> i : Integrable (fun p => ((ContinuousLinearMap.mul ℝ ℝ) ((G a) p.2)) ((G (ga u hu 0)) (p.1 - p.2))) (volume.prod volume)
  have j : Integrable (fun q : Space × Space => f q.1*(G a q.2*NN u (dd q.1 q.2))) (volume.prod volume) := by
    simpa [Ge,ddn] using (BC.ss f continuous_fst).int i
  refine (hi j.integral_prod_right).to (fun x => ?_) ?_
  --> x : Space
  --> ⊢ (G a) x * T3 u v w x y z = ∫ (x_1 : Space), f (x_1, x).1 * ((G a) (x_1, x).2 * NN u (dd (x_1, x).1 (x_1, x).2))
  · exact (((T3i (ga u hu x) (ga v hv y) (ga w hw z)).mul (G a x)).to (fun p => by simp [f,Ge]; ring) (by simp)).2.symm
  --> ⊢ T3 v w (a.s + u) y z a.c = ∫ (x : Space) (x_1 : Space), f (x_1, x).1 * ((G a) (x_1, x).2 * NN u (dd (x_1, x).1 (x_1, x).2))
  · rw [←integral_integral_swap j,←T3c]; simp only [integral_const_mul,(conv a hu _).2]
    --> ⊢ T3 (a.s + u) v w a.c y z = ∫ (x : Space), f x * (G (ga (a.s + u) ⋯ a.c)) x
    exact ((T3i (ga _ (add_pos a.p hu) a.c) (ga v hv y) (ga w hw z)).to (fun p => by simp only [f,mle]; ring) (by simp)).2.symm
lemma step {ι : Type} (s : Finset ι) (c u v w : ι → ℝ) (y z : ι → Space) (hu : ∀ t, 0<u t) (hv : ∀ t, 0<v t) (hw : ∀ t, 0<w t) :
    ∫ x, VV x*∑ t ∈ s, c t*T3 (u t) (v t) (w t) x (y t) (z t)=∑ p ∈ range nV ×ˢ s, (vc p.1*c p.2)*T3 (v p.2) (w p.2) (Vs p.1+u p.2) (y p.2) (z p.2) (Vg p.1).c := by
  refine ((HI.sum (range nV ×ˢ s) fun p => (T3s (Vg p.1) (hu p.2) (hv p.2) (hw p.2) (y p.2) (z p.2)).mul (vc p.1*c p.2)).of fun x => ?_).2
  --> x : Space
  --> ⊢ … = ∑ i ∈ range nV ×ˢ s, vc i.1 * c i.2 * ((G (Vg i.1)) x * T3 (u i.2) (v i.2) (w i.2) x (y i.2) (z i.2))
  rw [VV,mixe,sum_mul_sum,sum_product]; /-> ⊢ ∑ i ∈ range nV, ∑ j ∈ s, vc i * (G (Vg i)) x * (c j * T3 (u j) (v j) (w j) x (y j) (z j)) = ∑ x_1 ∈ range nV, ∑ y_1 ∈ s, vc (x_1, y_1).1 * c (x_1, y_1).2 * ((G (Vg (x_1, y_1).1)) x * T3 (u (x_1, y_1).2) (v (x_1, y_1).2) (w (x_1, y_1).2) x (y (x_1, y_1).2) (z (x_1, y_1).2)) -/ scr
def kk (x y) := ∑ l ∈ range nK, rr l*NN (tt l) (dd x y)
lemma tri3 (n) (f : ℕ → ℕ → ℕ → ℝ) (h : ∀ a b c, f a b c=f b a c) (g : ∀ a b c, f a b c=f a c b) :
    ∑ i ∈ range n, ∑ j ∈ range (i+1), ∑ k ∈ range (j+1), ((if i=k then 1 else if i=j ∨ j=k then 3 else 6:ℕ):ℝ)*f i j k=∑ i ∈ range n, ∑ j ∈ range n, ∑ k ∈ range n, f i j k := by
  induction n with
  --> ⊢ ∑ i ∈ range 0, … = ∑ i ∈ range 0, ∑ j ∈ range 0, ∑ k ∈ range 0, f i j k
  | zero => simp
  | succ n i =>
    --> i : ∑ i ∈ range n, ∑ j ∈ range (i + 1), ∑ k ∈ range (j + 1), ↑(if i = k then 1 else if i = j ∨ j = k then 3 else 6) * f i j k = ∑ i ∈ range n, ∑ j ∈ range n, ∑ k ∈ range n, f i j k
    --> ⊢ ∑ i ∈ range (n + 1), … = ∑ i ∈ range (n + 1), ∑ j ∈ range (n + 1), ∑ k ∈ range (n + 1), f i j k
    have a : ∑ j ∈ range n, ∑ k ∈ range (j+1), ((if n=k then 1 else if n=j ∨ j=k then 3 else 6:ℕ):ℝ)*f n j k=3*∑ j ∈ range n, ∑ k ∈ range n, f n j k := by
      rw [←tri n _ (g n)]; simp only [mul_sum,wt]; sc1; sc1; simp only [mem_range] at *; /-> x✝¹ : x✝³ < n;  x✝ : x✝² < x✝³ + 1  ⊢ ↑(if n = x✝² then 1 else if n = x✝³ ∨ x✝³ = x✝² then 3 else 6) * f n x✝³ x✝² = 3 * (↑(if x✝³ = x✝² then 1 else 2) * f n x✝³ x✝²) -/ split_ifs <;> first | omega | (push_cast; ring)
    have b : ∑ k ∈ range n, ((if n=k then 1 else if n=n ∨ n=k then 3 else 6:ℕ):ℝ)*f n n k=3*∑ k ∈ range n, f n n k := by
      rw [mul_sum]; /-> ⊢ ∑ k ∈ range n, ↑(if n = k then 1 else if n = n ∨ n = k then 3 else 6) * f n n k = ∑ i ∈ range n, 3 * f n n i -/ exact sum_congr rfl fun k m => by simp [(mem_range.1 m).ne']
    rw [sum_range_succ,i,sum_range_succ,a,sum_range_succ,b]
    --> ⊢ ∑ i ∈ range n, ∑ j ∈ range n, ∑ k ∈ range n, f i j k + (3 * ∑ j ∈ range n, ∑ k ∈ range n, f n j k + (3 * ∑ k ∈ range n, f n n k + ↑(if n = n then 1 else if n = n ∨ n = n then 3 else 6) * f n n n)) = …
    have c (a b) : f a b n=f n a b := by rw [g,h]
    simp only [sum_range_succ,sum_add_distrib]
    --> ⊢ … + (… + (3 * ∑ k ∈ range n, f n n k + ↑(if True then 1 else if True ∨ True then 3 else 6) * f n n n)) = ∑ i ∈ range n, ∑ j ∈ range n, ∑ k ∈ range n, f i j k + ∑ j ∈ range n, ∑ k ∈ range n, f n j k + (∑ x ∈ range n, ∑ k ∈ range n, f x n k + ∑ k ∈ range n, f n n k) + (∑ x ∈ range n, ∑ x_1 ∈ range n, f x x_1 n + ∑ x ∈ range n, f n x n + (∑ x ∈ range n, f x n n + f n n n))
    rw [sum_congr rfl fun a _ => sum_congr rfl fun b _ => c a b,sum_congr rfl fun a _ => sum_congr rfl fun b _ => h a n b,sum_congr rfl fun a _ => c a n,sum_congr rfl fun a _ => g n a n]
    --> ⊢ … = … + (∑ a ∈ range n, (range n).sum (f n a) + ∑ k ∈ range n, f n n k) + (∑ a ∈ range n, (range n).sum (f n a) + (range n).sum (f n n) + ((range n).sum (f n n) + f n n n))
    simp; /-> ⊢ … + (… + (3 * ∑ k ∈ range n, f n n k + f n n n)) = … -/ ring
lemma trv (F : Facts) : ∫ z, VV z*∫ y, VV y*∫ x, VV x*(kk y z*kk x z*kk x y)<∑ i ∈ range nR, (if i=12 then tau else dR i)^3 := by
  refine lt_of_eq_of_lt ?_ F.tr
  --> ⊢ … = ∑ i ∈ range nV, ∑ j ∈ range (i + 1), ∑ k ∈ range (j + 1), ↑(if i = k then 1 else if i = j ∨ j = k then 3 else 6) * TT i j k
  have sp (a b c) : 0<st a b c := by unfold st tt s0; /-> ⊢ 0 < (rexp s0d + |td b|) * (rexp s0d + |td c|) / (rexp s0d + |td a| + (rexp s0d + |td b|) + (rexp s0d + |td c|)) -/ positivity
  have vp (i a b c) : 0<Vs i+st a b c := add_pos (exp_pos _) (sp ..)
  have e (x y z) : kk y z*kk x z*kk x y=∑ t ∈ range nK ×ˢ range nK ×ˢ range nK, (rr t.1*rr t.2.1*rr t.2.2*NN (tt t.1+tt t.2.1+tt t.2.2) 0)*T3 (st t.1 t.2.1 t.2.2) (st t.2.1 t.2.2 t.1) (st t.2.2 t.1 t.2.1) x y z := by
    simp only [kk,sum_product]; rw [mul_assoc,sum_mul]; refine sum_congr rfl fun a _ => ?_
    --> a : ℕ;  x✝ : a ∈ range nK
    --> ⊢ rr a * NN (tt a) (dd y z) * ((∑ l ∈ range nK, rr l * NN (tt l) (dd x z)) * ∑ l ∈ range nK, rr l * NN (tt l) (dd x y)) = ∑ x_1 ∈ range nK, ∑ x_2 ∈ range nK, rr a * rr x_1 * rr x_2 * NN (tt a + tt x_1 + tt x_2) 0 * T3 (st a x_1 x_2) (st x_1 x_2 a) (st x_2 a x_1) x y z
    rw [sum_mul_sum]; simp only [mul_sum]; refine sum_congr rfl fun b _ => sum_congr rfl fun c _ => ?_
    --> b : ℕ;  x✝¹ : b ∈ range nK;  c : ℕ;  x✝ : c ∈ range nK
    --> ⊢ rr a * NN (tt a) (dd y z) * (rr b * NN (tt b) (dd x z) * (rr c * NN (tt c) (dd x y))) = rr a * rr b * rr c * NN (tt a + tt b + tt c) 0 * T3 (st a b c) (st b c a) (st c a b) x y z
    have := ttp a; have := ttp b; have := ttp c
    --> this✝¹ : 0 < tt a;  this✝ : 0 < tt b;  this : 0 < tt c
    have p : NN (tt a) (dd y z)*NN (tt b) (dd x z)=NN 1 0*NN (tt a*tt b) (tt b*dd y z+tt a*dd x z) := NNm (ttp a) one_pos (by ring) (by field_simp; /-> ⊢ dd y z * tt b + tt a * dd x z = tt a * tt b * 0 + (dd y z * tt b + tt a * dd x z) -/ ring)
    have q : NN (tt a*tt b) (tt b*dd y z+tt a*dd x z)*NN (tt c) (dd x y)=NN (tt a+tt b+tt c) 0*t3 (st a b c) (st b c a) (st c a b) (dd x y) (dd y z) (dd x z) := by
      apply NNm (by positivity) (by positivity) <;> unfold st <;> field_simp <;> ring
    unfold T3; /-> ⊢ … = … * (NN 1 0 * t3 (st a b c) (st b c a) (st c a b) (dd x y) (dd y z) (dd x z)) -/ linear_combination rr a*rr b*rr c*(NN (tt c) (dd x y)*p+NN 1 0*q)
  have ss (a b c) : st a b c=st a c b := by unfold st; /-> ⊢ tt b * tt c / (tt a + tt b + tt c) = tt c * tt b / (tt a + tt c + tt b) -/ ring
  have vd (i j) : Vd i j=Vd j i := ddc (Vg i).c (Vg j).c
  have h (i j k) : TT i j k=TT j i k := by
    simp only [TT]; rw [sum_comm,mul_comm (vc i)]; congr 1
    --> ⊢ ∑ y ∈ range nK, ∑ x ∈ range nK, ∑ c ∈ range nK, sc x y c * t3 (Vs i + st x y c) (Vs j + st y c x) (Vs k + st c x y) (Vd i j) (Vd j k) (Vd i k) = ∑ a ∈ range nK, ∑ b ∈ range nK, ∑ c ∈ range nK, sc a b c * t3 (Vs j + st a b c) (Vs i + st b c a) (Vs k + st c a b) (Vd j i) (Vd i k) (Vd j k)
    refine sum_congr rfl fun a _ => sum_congr rfl fun b _ => sum_congr rfl fun c _ => ?_
    --> a : ℕ;  x✝² : a ∈ range nK;  b : ℕ;  x✝¹ : b ∈ range nK;  c : ℕ;  x✝ : c ∈ range nK
    --> ⊢ sc b a c * t3 (Vs i + st b a c) (Vs j + st a c b) (Vs k + st c b a) (Vd i j) (Vd j k) (Vd i k) = …
    rw [ss b a c,ss a c b,ss c b a,vd j i]; unfold sc t3; ring_nf
  have g (i j k) : TT i j k=TT i k j := by
    simp only [TT]; rw [mul_right_comm (vc i)]; congr 1
    --> ⊢ ∑ a ∈ range nK, ∑ b ∈ range nK, ∑ c ∈ range nK, sc a b c * t3 (Vs i + st a b c) (Vs j + st b c a) (Vs k + st c a b) (Vd i j) (Vd j k) (Vd i k) = ∑ a ∈ range nK, ∑ b ∈ range nK, ∑ c ∈ range nK, sc a b c * t3 (Vs i + st a b c) (Vs k + st b c a) (Vs j + st c a b) (Vd i k) (Vd k j) (Vd i j)
    refine sum_congr rfl fun a _ => ?_; rw [sum_comm]
    --> a : ℕ;  x✝ : a ∈ range nK
    --> ⊢ ∑ y ∈ range nK, ∑ x ∈ range nK, sc a x y * t3 (Vs i + st a x y) (Vs j + st x y a) (Vs k + st y a x) (Vd i j) (Vd j k) (Vd i k) = …
    refine sum_congr rfl fun b _ => sum_congr rfl fun c _ => ?_
    --> b : ℕ;  x✝¹ : b ∈ range nK;  c : ℕ;  x✝ : c ∈ range nK
    --> ⊢ sc a c b * t3 (Vs i + st a c b) (Vs j + st c b a) (Vs k + st b a c) (Vd i j) (Vd j k) (Vd i k) = …
    rw [ss b a c,ss a c b,ss c b a,vd k j]; unfold sc t3; ring_nf
  rw [tri3 _ _ h g]; simp_rw [e]
  --> ⊢ ∫ (z : Space), VV z * ∫ (y : Space), VV y * ∫ (x : Space), VV x * ∑ t ∈ range nK ×ˢ range nK ×ˢ range nK, rr t.1 * rr t.2.1 * rr t.2.2 * NN (tt t.1 + tt t.2.1 + tt t.2.2) 0 * T3 (st t.1 t.2.1 t.2.2) (st t.2.1 t.2.2 t.1) (st t.2.2 t.1 t.2.1) x y z = ∑ i ∈ range nV, ∑ j ∈ range nV, ∑ k ∈ range nV, TT i j k
  simp (disch := (intro t; first | exact vp .. | exact sp ..)) only [step]
  --> ⊢ ∑ p ∈ range nV ×ˢ range nV ×ˢ range nV ×ˢ range nK ×ˢ range nK ×ˢ range nK, vc p.1 * (vc p.2.1 * (vc p.2.2.1 * (rr p.2.2.2.1 * rr p.2.2.2.2.1 * rr p.2.2.2.2.2 * NN (tt p.2.2.2.1 + tt p.2.2.2.2.1 + tt p.2.2.2.2.2) 0))) * T3 (Vs p.2.2.1 + st p.2.2.2.1 p.2.2.2.2.1 p.2.2.2.2.2) (Vs p.2.1 + st p.2.2.2.2.1 p.2.2.2.2.2 p.2.2.2.1) (Vs p.1 + st p.2.2.2.2.2 p.2.2.2.1 p.2.2.2.2.1) (Vg p.2.2.1).c (Vg p.2.1).c (Vg p.1).c = …
  simp only [sum_product]
  --> ⊢ ∑ x ∈ range nV, ∑ x_1 ∈ range nV, ∑ x_2 ∈ range nV, ∑ x_3 ∈ range nK, ∑ x_4 ∈ range nK, ∑ x_5 ∈ range nK, vc x * (vc x_1 * (vc x_2 * (rr x_3 * rr x_4 * rr x_5 * NN (tt x_3 + tt x_4 + tt x_5) 0))) * T3 (Vs x_2 + st x_3 x_4 x_5) (Vs x_1 + st x_4 x_5 x_3) (Vs x + st x_5 x_3 x_4) (Vg x_2).c (Vg x_1).c (Vg x).c = …
  refine sum_congr rfl fun k _ => sum_congr rfl fun j _ => sum_congr rfl fun i _ => ?_
  --> k : ℕ;  x✝² : k ∈ range nV;  j : ℕ;  x✝¹ : j ∈ range nV;  i : ℕ;  x✝ : i ∈ range nV
  --> ⊢ ∑ x ∈ range nK, ∑ x_1 ∈ range nK, ∑ x_2 ∈ range nK, vc k * (vc j * (vc i * (rr x * rr x_1 * rr x_2 * NN (tt x + tt x_1 + tt x_2) 0))) * T3 (Vs i + st x x_1 x_2) (Vs j + st x_1 x_2 x) (Vs k + st x_2 x x_1) (Vg i).c (Vg j).c (Vg k).c = TT k j i
  rw [h,g,h]; simp only [TT,mul_sum,T3,sc,show ∀ i j, dd (Vg i).c (Vg j).c=Vd i j from fun _ _ => rfl]; /-> ⊢ ∑ x ∈ range nK, ∑ x_1 ∈ range nK, ∑ x_2 ∈ range nK, … * (NN 1 0 * t3 (Vs i + st x x_1 x_2) (Vs j + st x_1 x_2 x) (Vs k + st x_2 x x_1) (Vd i j) (Vd j k) (Vd i k)) = ∑ x ∈ range nK, ∑ x_1 ∈ range nK, ∑ i_1 ∈ range nK, vc i * vc j * vc k * (rr x * rr x_1 * rr i_1 * NN (tt x + tt x_1 + tt i_1) 0 * NN 1 0 * t3 (Vs i + st x x_1 i_1) (Vs j + st x_1 i_1 x) (Vs k + st i_1 x x_1) (Vd i j) (Vd j k) (Vd i k)) -/ scr
abbrev HS := Lp ℂ 2 (volume : Measure Space)
lemma mkL (f : Space → ℂ) (c : Continuous f) (h : Integrable fun p => ⟪f p,f p⟫) : ∃ u : HS, u =ᵐ[volume] f :=
  ⟨_,MemLp.coeFn_toLp ((memLp_two_iff_integrable_sq_norm c.aestronglyMeasurable).2 (by simpa only [real_inner_self_eq_norm_sq] using h))⟩
lemma inL {u v : HS} {f g} (a : u =ᵐ[volume] f) (b : v =ᵐ[volume] g) : HI (fun p => ⟪f p,g p⟫) ⟪u,v⟫ := by
  have e : (fun p => ⟪u p,v p⟫) =ᵐ[volume] fun p => ⟪f p,g p⟫ := by filter_upwards [a,b] with p a b; /-> p : Space;  a : ↑↑u p = f p;  b : ↑↑v p = g p  ⊢ ⟪↑↑u p, ↑↑v p⟫ = ⟪f p, g p⟫ -/ rw [a,b]
  exact ⟨(L2.integrable_inner u v).congr e,(integral_congr_ae e).symm⟩
lemma VVp (x) : 0≤VV x := by rw [VV,mixe]; /-> ⊢ 0 ≤ ∑ a ∈ range nV, vc a * (G (Vg a)) x -/ exact sum_nonneg fun m _ => mul_nonneg (abs_nonneg _) (by rw [Ge]; /-> m : ℕ;  x✝ : m ∈ range nV  ⊢ 0 ≤ NN (Vg m).s (dd x (Vg m).c) -/ exact (NNp (Vg m).p _).le)
lemma VVm (x) : VV x≤vmax := by rw [VV,mixe]; /-> ⊢ ∑ a ∈ range nV, vc a * (G (Vg a)) x ≤ vmax -/ exact sum_le_sum fun m _ => mul_le_mul_of_nonneg_left (by rw [Ge,ddn]; exact NNle (Vg m).p (sq_nonneg _)) (abs_nonneg _)
def Rg (a : ℕ) : Ga := ⟨Rs a,Rx a,Ry a,Rz a,exp_pos _⟩
lemma under {ι : Type} [Fintype ι] (n) (h : Fintype.card ι<n) (M : ι → ℕ → ℝ) : ∃ c : ℕ → ℝ, (∃ a<n, c a≠0) ∧ ∀ i, ∑ a ∈ range n, c a*M i a=0 := by
  have : ¬LinearIndependent ℝ fun (a : Fin n) i => M i a := fun l => by have := l.fintype_card_le_finrank; simp at this; /-> l : LinearIndependent ℝ fun a i => M i ↑a;  this : n ≤ Fintype.card ι  ⊢ False -/ omega
  obtain ⟨c,e,a,z⟩ := Fintype.not_linearIndependent_iff.1 this
  --> c : Fin n → ℝ;  e : (∑ i, c i • fun i_1 => M i_1 ↑i) = 0;  a : Fin n;  z : c a ≠ 0
  exact ⟨fun a => if h : a<n then c ⟨a,h⟩ else 0,⟨a,a.2,by simpa⟩,fun i => by simpa [sum_range] using congrFun e i⟩
lemma qf (s : Finset ℕ) (c d : ℕ → ℝ) : ∑ a ∈ s, ∑ b ∈ s, c a*(∑ i ∈ s, d i*BR i a*BR i b)*c b=∑ i ∈ s, d i*(∑ a ∈ s, c a*BR i a)^2 := by
  simp only [sq,mul_sum,sum_mul]; symm; rw [sum_comm]; sc1; rw [sum_comm]; /-> x✝¹ : ℕ;  x✝ : x✝¹ ∈ s  ⊢ ∑ y ∈ s, ∑ x ∈ s, d x * (c y * BR x y * (c x✝¹ * BR x x✝¹)) = ∑ x ∈ s, ∑ i ∈ s, c x✝¹ * (d i * BR i x✝¹ * BR i x) * c x -/ scr
lemma count (F : Facts) : ∃ z : Fin 12 → SS →ₗ[ℝ] ℝ, ∀ f, (∀ i, z i f=0) → 0 ≤ ip f (HH f) := by
  obtain ⟨thp,kp,ep,tp,n12,_⟩ := F.pos
  --> thp : 0 < th;  kp : 0 < kap;  ep : 0 ≤ eps;  tp : 0 < tau;  n12 : 12 < nR;  right✝ : 0 < nK
  obtain ⟨q,qc,qp,qq⟩ : ∃ q : Space → ℝ, Continuous q ∧ (∀ p, 0<q p) ∧ ∀ p, q p*q p=kh (Y p) :=
    ⟨fun p => √(kh (Y p)),by unfold kh; fun_prop,fun p => sqrt_pos.2 (khp F _),fun p => mul_self_sqrt (khp F _).le⟩
  have qi (p) (a b : ℂ) : ⟪q p • a,q p • b⟫=kh (Y p)*⟪a,b⟫ := by rw [real_inner_smul_left,real_inner_smul_right,←mul_assoc,qq]
  have ki (x y) : HI (fun p => ⟪q p • ch x p,q p • ch y p⟫) (kk x y) := (HI.sum _ fun l => (M0 (ttp l) x y).mul (rr l)).of fun p => by rw [qi,kh,sum_mul]; /-> x y p : Space  ⊢ ∑ i ∈ range nK, rr i * rexp (-tt i * Y p) * ⟪ch x p, ch y p⟫ = ∑ i ∈ range nK, rr i * (rexp (-tt i * Y p) * cs x y p) -/ simp only [cs,mul_assoc]
  choose v hv using fun x => mkL _ (by unfold ch; fun_prop) (ki x x).1
  --> v : Space → ↥HS;  hv : ∀ (x : Space), ↑↑(v x) =ᵐ[volume] fun p => q p • ch x p
  have vk (x y) : ⟪v x,v y⟫=kk x y := (inL (hv x) (hv y)).2.symm.trans (ki x y).2
  have vn (x) : ‖v x‖=√(kk 0 0) := by rw [norm_eq_sqrt_real_inner,vk]; /-> ⊢ √(kk x x) = √(kk 0 0) -/ simp [kk]
  have vc : Continuous v := continuous_iff_continuousAt.2 fun y => by
    --> y : Space  ⊢ ContinuousAt v y
    have : Continuous fun x => ‖v x-v y‖ := by
      simp only [norm_eq_sqrt_real_inner (F:=HS),inner_sub_left,inner_sub_right,vk,kk,NN,ddn]; /-> ⊢ Continuous fun x => √(∑ x_1 ∈ range nK, rr x_1 * (rexp (-‖x - x‖ ^ 2 / tt x_1) / (π * tt x_1 * √(π * tt x_1))) - ∑ x_1 ∈ range nK, rr x_1 * (rexp (-‖y - x‖ ^ 2 / tt x_1) / (π * tt x_1 * √(π * tt x_1))) - (∑ x_1 ∈ range nK, rr x_1 * (rexp (-‖x - y‖ ^ 2 / tt x_1) / (π * tt x_1 * √(π * tt x_1))) - ∑ x ∈ range nK, rr x * (rexp (-‖y - y‖ ^ 2 / tt x) / (π * tt x * √(π * tt x))))) -/ fun_prop
    exact tendsto_iff_norm_sub_tendsto_zero.2 (by simpa using this.tendsto y)
  have bc (u) : BC fun x => ⟪v x,u⟫ := ⟨by fun_prop,√(kk 0 0)*‖u‖,fun x => vn x ▸ norm_inner_le_norm _ _⟩
  have gv (a x) : HI (fun p => ⟪q p • ch x p,(q p)⁻¹ • FF (G a) p⟫) (G a x) := (M0 a.p x a.c).to (fun p => by have := qp p; simp only [FG,real_inner_smul_left,real_inner_smul_right,cs]; field_simp) (Ge ..)
  let P (p) := ∑ m ∈ range nP, pc m*exp (-(|pb m|-s0)*Y p)
  have Pb (p) (z : ℂ) : ⟪(q p)⁻¹ • z,(q p)⁻¹ • z⟫≤P p*⟪z,z⟫ := by
    rw [real_inner_smul_left,real_inner_smul_right,←mul_assoc,←mul_inv,qq]
    --> ⊢ (kh (Y p))⁻¹ * ⟪z, z⟫ ≤ P p * ⟪z, z⟫
    refine mul_le_mul_of_nonneg_right ((inv_le_iff_one_le_mul₀ (khp F _)).2 ((khi F (r:=π*‖p‖) (by positivity)).trans_eq ?_)) real_inner_self_nonneg
    --> ⊢ (∑ m ∈ range nP, pc m * rexp (-|pb m| * (π * ‖p‖) ^ 2)) * ∑ l ∈ range nK, rr l * rexp (-|td l| * (π * ‖p‖) ^ 2) = P p * kh (Y p)
    simp only [P,kh,sum_mul_sum,tt,Y]; sc1; sc1; simp only [mul_mul_mul_comm _ (exp _) (rr _),←exp_add]; congr 2; /-> x✝³ : ℕ;  x✝² : x✝³ ∈ range nP;  x✝¹ : ℕ;  x✝ : x✝¹ ∈ range nK  ⊢ -|pb x✝³| * (π * ‖p‖) ^ 2 + -|td x✝¹| * (π * ‖p‖) ^ 2 = -(|pb x✝³| - s0) * (π * ‖p‖) ^ 2 + -(s0 + |td x✝¹|) * (π * ‖p‖) ^ 2 -/ ring
  have Pi (a) (ha : a ∈ range nR) (b) (hb : b ∈ range nR) : HI (fun p => P p*⟪FF (G (Rg a)) p,FF (G (Rg b)) p⟫) (∑ m ∈ range nP, pc m*NN (Rs a+Rs b+(|pb m|-s0)) (ds (Rx a) (Ry a) (Rz a) (Rx b) (Ry b) (Rz b))) := by
    refine (HI.sum _ fun m => (M0 (s:=(Rg a).s+(Rg b).s+(|pb m|-s0)) (by have : s0<(Rg a).s := F.rs a (mem_range.1 ha); linarith [(Rg b).p,abs_nonneg (pb m)]) (Rg a).c (Rg b).c).mul (pc m)).of fun p => ?_
    --> p : Space
    --> ⊢ … = ∑ i ∈ range nP, pc i * (rexp (-((Rg a).s + (Rg b).s + (|pb i| - s0)) * Y p) * cs (Rg a).c (Rg b).c p)
    simp only [P,sum_mul,FG,real_inner_smul_left,real_inner_smul_right,cs,neg_add,add_mul,exp_add]; /-> ⊢ ∑ i ∈ range nP, pc i * rexp (-(|pb i| - s0) * Y p) * (rexp (-(Rg b).s * Y p) * (rexp (-(Rg a).s * Y p) * ⟪ch (Rg a).c p, ch (Rg b).c p⟫)) = ∑ x ∈ range nP, pc x * (rexp (-(Rg a).s * Y p) * rexp (-(Rg b).s * Y p) * rexp (-(|pb x| - s0) * Y p) * ⟪ch (Rg a).c p, ch (Rg b).c p⟫) -/ scr
  have ex (a) (ha : a ∈ range nR) : ∃ u : HS, u =ᵐ[volume] fun p => (q p)⁻¹ • FF (G (Rg a)) p := by
    have c : Continuous fun p => (q p)⁻¹ • FF (G (Rg a)) p := (qc.inv₀ fun p => (qp p).ne').smul (FF _).continuous
    exact mkL _ c ((Pi a ha a ha).1.mono' (c.inner c).aestronglyMeasurable (.of_forall fun p => by rw [norm_of_nonneg real_inner_self_nonneg]; /-> p : Space  ⊢ ⟪(q p)⁻¹ • (FF (G (Rg a))) p, (q p)⁻¹ • (FF (G (Rg a))) p⟫ ≤ P p * ⟪(FF (G (Rg a))) p, (FF (G (Rg a))) p⟫ -/ apply Pb))
  choose! u hu using ex
  --> u : ℕ → ↥HS;  hu : ∀ a ∈ range nR, ↑↑(u a) =ᵐ[volume] fun p => (q p)⁻¹ • (FF (G (Rg a))) p
  have un (c : ℕ → ℝ) : ‖∑ a ∈ range nR, c a • u a‖^2≤∑ i ∈ range nR, (∑ a ∈ range nR, c a*BR i a)^2 := by
    have e {H : Type} [NormedAddCommGroup H] [InnerProductSpace ℝ H] (u : ℕ → H) : ⟪∑ a ∈ range nR, c a • u a,∑ a ∈ range nR, c a • u a⟫=∑ a ∈ range nR, ∑ b ∈ range nR, c a*c b*⟪u a,u b⟫ := bil (innerₗ H) _ u c c
    rw [←real_inner_self_eq_norm_sq,e]
    --> ⊢ ∑ a ∈ range nR, ∑ b ∈ range nR, c a * c b * ⟪u a, u b⟫ ≤ ∑ i ∈ range nR, (∑ a ∈ range nR, c a * BR i a) ^ 2
    refine ((HI.sum' _ fun a ha => HI.sum' _ fun b hb => (inL (hu a ha) (hu b hb)).mul (c a*c b)).le (HI.sum' _ fun a ha => HI.sum' _ fun b hb => (Pi a ha b hb).mul (c a*c b)) (.of_forall fun p => ?_)).trans ?_
    --> p : Space
    --> ⊢ ∑ i ∈ range nR, ∑ i_1 ∈ range nR, c i * c i_1 * ⟪(q p)⁻¹ • (FF (G (Rg i))) p, (q p)⁻¹ • (FF (G (Rg i_1))) p⟫ ≤ ∑ i ∈ range nR, ∑ i_1 ∈ range nR, c i * c i_1 * (P p * ⟪(FF (G (Rg i))) p, (FF (G (Rg i_1))) p⟫)
    · rw [←e]; simp only [smul_comm (c _) (q p)⁻¹,←smul_sum]; refine (Pb _ _).trans_eq ?_
      --> ⊢ P p * ⟪∑ x ∈ range nR, c x • (FF (G (Rg x))) p, ∑ x ∈ range nR, c x • (FF (G (Rg x))) p⟫ = …
      rw [e]; simp only [mul_sum]; /-> ⊢ ∑ x ∈ range nR, ∑ i ∈ range nR, P p * (c x * c i * ⟪(FF (G (Rg x))) p, (FF (G (Rg i))) p⟫) = … -/ scr
    --> ⊢ ∑ i ∈ range nR, ∑ i_1 ∈ range nR, c i * c i_1 * ∑ m ∈ range nP, pc m * NN (Rs i + Rs i_1 + (|pb m| - s0)) (ds (Rx i) (Ry i) (Rz i) (Rx i_1) (Ry i_1) (Rz i_1)) ≤ …
    · have a := F.rS c
      have b := qf (range nR) c fun _ => 1
      --> b : ∑ a ∈ range nR, ∑ b ∈ range nR, (c a * ∑ i ∈ range nR, 1 * BR i a * BR i b) * c b = ∑ i ∈ range nR, 1 * (∑ a ∈ range nR, c a * BR i a) ^ 2
      simp only [one_mul] at b
      --> b : ∑ x ∈ range nR, ∑ x_1 ∈ range nR, (c x * ∑ x_2 ∈ range nR, BR x_2 x * BR x_2 x_1) * c x_1 = ∑ x ∈ range nR, (∑ a ∈ range nR, c a * BR x a) ^ 2
      simp only [Bt,mul_sub,sub_mul,sum_sub_distrib,b,sub_nonneg] at a
      --> a : ∑ x ∈ range nR, ∑ x_1 ∈ range nR, (c x * ∑ m ∈ range nP, pc m * NN (Rs x + Rs x_1 + (|pb m| - s0)) (ds (Rx x) (Ry x) (Rz x) (Rx x_1) (Ry x_1) (Rz x_1))) * c x_1 ≤ ∑ x ∈ range nR, (∑ a ∈ range nR, c a * BR x a) ^ 2
      refine le_of_eq_of_le ?_ a; /-> ⊢ … = ∑ x ∈ range nR, ∑ x_1 ∈ range nR, (c x * ∑ m ∈ range nP, pc m * NN (Rs x + Rs x_1 + (|pb m| - s0)) (ds (Rx x) (Ry x) (Rz x) (Rx x_1) (Ry x_1) (Rz x_1))) * c x_1 -/ scr
  obtain ⟨z,hz⟩ : ∃ z : Fin 12 → HS, ∀ u, (∀ i, ⟪z i,u⟫=0) → ∫ x, VV x*⟪v x,u⟫^2≤tau*‖u‖^2 := by
    by_contra! H
    --> H : ∀ (z : Fin 12 → ↥HS), ∃ u, (∀ (i : Fin 12), ⟪z i, u⟫ = 0) ∧ tau * ‖u‖ ^ 2 < ∫ (x : Space), VV x * ⟪v x, u⟫ ^ 2
    --> ⊢ False
    let μ := volume.withDensity fun x => ENNReal.ofReal (VV x)
    have : IsFiniteMeasure μ := isFiniteMeasure_withDensity_ofReal VV.integrable.2
    have mu (f : Space → ℝ) : ∫ x, f x ∂μ=∫ x, VV x*f x := by
      rw [integral_withDensity_eq_integral_toReal_smul VV.continuous.measurable.ennreal_ofReal (by simp)]; /-> ⊢ ∫ (x : Space), (ENNReal.ofReal (VV x)).toReal • f x ∂volume = ∫ (x : Space), VV x * f x -/ simp [VVp]
    have t := trace3 μ v vc _ (fun x => (vn x).le) nR fun i => if i=12 then tau else dR i
    --> t : (∀ m < nR, ∀ (z : Fin m → ↥HS), ∃ u, (∀ (i : Fin m), ⟪z i, u⟫ = 0) ∧ (if m = 12 then tau else dR m) * ‖u‖ ^ 2 < ∫ (x : Space), ⟪v x, u⟫ ^ 2 ∂μ) → ∑ i ∈ range nR, (if i = 12 then tau else dR i) ^ 3 ≤ ∫ (z : Space), ∫ (y : Space), ∫ (x : Space), ⟪v y, v z⟫ * ⟪v x, v z⟫ * ⟪v x, v y⟫ ∂μ ∂μ ∂μ
    simp only [mu,vk] at t
    --> t : (∀ m < nR, ∀ (z : Fin m → ↥HS), ∃ u, (∀ (i : Fin m), ⟪z i, u⟫ = 0) ∧ … < ∫ (x : Space), VV x * ⟪v x, u⟫ ^ 2) → … ≤ ∫ (x : Space), VV x * ∫ (x_1 : Space), VV x_1 * ∫ (x_2 : Space), VV x_2 * (kk x_1 x * kk x_2 x * kk x_2 x_1)
    refine (trv F).not_ge (t fun m l => ?_)
    --> m : ℕ;  l : m < nR
    --> ⊢ ∀ (z : Fin m → ↥HS), ∃ u, (∀ (i : Fin m), ⟪z i, u⟫ = 0) ∧ (if m = 12 then tau else dR m) * ‖u‖ ^ 2 < ∫ (x : Space), VV x * ⟪v x, u⟫ ^ 2
    split_ifs with e
    --> e : m = 12
    --> ⊢ ∀ (z : Fin m → ↥HS), ∃ u, (∀ (i : Fin m), ⟪z i, u⟫ = 0) ∧ tau * ‖u‖ ^ 2 < ∫ (x : Space), VV x * ⟪v x, u⟫ ^ 2
    · subst e; /-> l : 12 < nR  ⊢ ∀ (z : Fin 12 → ↥HS), ∃ u, (∀ (i : Fin 12), ⟪z i, u⟫ = 0) ∧ tau * ‖u‖ ^ 2 < ∫ (x : Space), VV x * ⟪v x, u⟫ ^ 2 -/ exact H
    --> e : ¬m = 12
    --> ⊢ ∀ (z : Fin m → ↥HS), ∃ u, (∀ (i : Fin m), ⟪z i, u⟫ = 0) ∧ dR m * ‖u‖ ^ 2 < ∫ (x : Space), VV x * ⟪v x, u⟫ ^ 2
    intro z
    --> z : Fin m → ↥HS
    obtain ⟨c,⟨a,al,az⟩,h⟩ := under (ι:=Fin m ⊕ Fin (nR-m-1)) nR (by simp; omega) (Sum.elim (fun i a => ⟪z i,u a⟫) fun i a => BR (m+1+i) a)
    --> c : ℕ → ℝ
    --> h : ∀ (i : Fin m ⊕ Fin (nR - m - 1)), ∑ a ∈ range nR, c a * Sum.elim (fun i a => ⟪z i, u a⟫) (fun i a => BR (m + 1 + ↑i) a) i a = 0
    --> a : ℕ;  al : a < nR;  az : c a ≠ 0
    refine ⟨∑ a ∈ range nR, c a • u a,fun i => by simpa only [inner_sum,real_inner_smul_right,Sum.elim_inl] using h (.inl i),?_⟩
    --> ⊢ dR m * ‖∑ a ∈ range nR, c a • u a‖ ^ 2 < ∫ (x : Space), VV x * ⟪v x, ∑ a ∈ range nR, c a • u a⟫ ^ 2
    have ev (x) : ⟪v x,∑ a ∈ range nR, c a • u a⟫=mix nR Rg c x := by
      rw [inner_sum,mixe]; /-> ⊢ ∑ i ∈ range nR, ⟪v x, c i • u i⟫ = ∑ a ∈ range nR, c a * (G (Rg a)) x -/ exact sum_congr rfl fun a ha => by rw [real_inner_smul_right,←(inL (hv x) (hu a ha)).2,(gv _ x).2]
    have eq : ∫ x, VV x*mix nR Rg c x^2=∑ a ∈ range nR, ∑ b ∈ range nR, c a*Rv a b*c b := by
      refine Eq.trans ?_ ((bil (ip.compl₂ (ml VV)) (range nR) (fun a => G (Rg a)) c c).trans ?_)
      --> ⊢ … = ((ip.compl₂ (ml VV)) (∑ a ∈ range nR, c a • G (Rg a))) (∑ a ∈ range nR, c a • G (Rg a))
      · change _=∫ x, mix nR Rg c x*(VV x*mix nR Rg c x); congr 1; ext; /-> x✝ : Space  ⊢ VV x✝ * (mix nR Rg c) x✝ ^ 2 = (mix nR Rg c) x✝ * (VV x✝ * (mix nR Rg c) x✝) -/ ring
      --> ⊢ ∑ a ∈ range nR, ∑ b ∈ range nR, c a * c b * ((ip.compl₂ (ml VV)) (G (Rg a))) (G (Rg b)) = …
      · sc1; sc1; rw [mul_right_comm,LinearMap.compl₂_apply,VV,ipV]; /-> x✝² : x✝³ ∈ range nR;  x✝ : x✝¹ ∈ range nR  ⊢ c x✝³ * (ov (Rg x✝³) (Rg x✝¹) * ∑ m ∈ range nV, Numerics.vc m * ov (pr (Rg x✝³) (Rg x✝¹)) (Vg m)) * c x✝¹ = c x✝³ * Rv x✝³ x✝¹ * c x✝¹ -/ rfl
    simp only [ev,eq]
    --> ⊢ dR m * ‖∑ a ∈ range nR, c a • u a‖ ^ 2 < ∑ a ∈ range nR, ∑ b ∈ range nR, c a * Rv a b * c b
    have r := F.rV c
    simp only [Bt,Bd,mul_sub,sub_mul,sum_sub_distrib,qf,sub_nonneg] at r
    --> r : ∑ x ∈ range nR, ∑ x_1 ∈ range nR, (c x * if x = x_1 then 1e-20 else 0) * c x_1 ≤ ∑ x ∈ range nR, ∑ x_1 ∈ range nR, c x * Rv x x_1 * c x_1 - ∑ i ∈ range nR, dR i * (∑ a ∈ range nR, c a * BR i a) ^ 2
    refine lt_of_le_of_lt ?_ (sub_pos.1 (lt_of_lt_of_le ?_ r))
    --> ⊢ dR m * ‖∑ a ∈ range nR, c a • u a‖ ^ 2 ≤ ∑ i ∈ range nR, dR i * (∑ a ∈ range nR, c a * BR i a) ^ 2
    · refine (mul_le_mul_of_nonneg_left (un c) (F.dr m l).1).trans ?_
      --> ⊢ dR m * ∑ i ∈ range nR, (∑ a ∈ range nR, c a * BR i a) ^ 2 ≤ …
      rw [mul_sum]; refine sum_le_sum fun i il => ?_
      --> i : ℕ;  il : i ∈ range nR
      --> ⊢ dR m * (∑ a ∈ range nR, c a * BR i a) ^ 2 ≤ dR i * (∑ a ∈ range nR, c a * BR i a) ^ 2
      by_cases k : i < m+1
      --> k : i < m + 1
      · exact mul_le_mul_of_nonneg_right ((F.dr m l).2 i k) (sq_nonneg _)
      --> k : ¬i < m + 1
      · have := h (.inr ⟨i-(m+1),by have := mem_range.1 il; /-> this : i < nR  ⊢ i - (m + 1) < nR - m - 1 -/ omega⟩)
        --> this : ∑ a_1 ∈ range nR, c a_1 * Sum.elim (fun i a => ⟪z i, u a⟫) (fun i a => BR (m + 1 + ↑i) a) (Sum.inr ⟨i - (m + 1), ⋯⟩) a_1 = 0
        simp only [Sum.elim_inr,show m+1+(i-(m+1))=i by omega] at this; /-> this : ∑ x ∈ range nR, c x * BR i x = 0 -/ simp [this]
    --> ⊢ 0 < ∑ x ∈ range nR, ∑ x_1 ∈ range nR, (c x * if x = x_1 then 1e-20 else 0) * c x_1
    · simp +contextual only [mul_ite,ite_mul,mul_zero,zero_mul,sum_ite_eq,if_true]
      --> ⊢ 0 < ∑ x ∈ range nR, c x * 1e-20 * c x
      exact sum_pos' (fun i _ => by nlinarith only [sq_nonneg (c i)]) ⟨a,mem_range.2 al,by nlinarith only [mul_self_pos.2 az]⟩
  have kb : BC fun p => kh (Y p) := BC.sum _ fun l => (BC.const _).mul ⟨by fun_prop,1,fun p => by simpa using mul_nonneg (ttp l).le (Yp p)⟩
  choose U hU using fun f => mkL (fun p => q p • FF f p) (qc.smul (FF f).continuous) (by simpa only [qi] using kb.int (plan f f).1)
  --> U : SS → ↥HS;  hU : ∀ (f : SS), ↑↑(U f) =ᵐ[volume] fun p => q p • (FF f) p
  have Ui (f : SS) (z : HS) : HI (fun x => ⟪v x,z⟫*f x) ⟪z,U f⟫ := by
    refine ⟨(bc z).int f.integrable,?_⟩
    --> ⊢ ∫ (x : Space), (fun x => ⟪v x, z⟫ * f x) x = ⟪z, U f⟫
    have i : Integrable fun p => ‖z p‖*‖q p • ch 0 p‖ := (Lp.memLp z).norm.integrable_mul ((Lp.memLp (v 0)).ae_eq (hv 0)).norm
    have e (x) : ⟪v x,z⟫*f x=∫ p, ⟪z p,q p • f x • ch x p⟫ := by
      rw [real_inner_comm,mul_comm]; /-> ⊢ f x * ⟪z, v x⟫ = ∫ (p : Space), ⟪↑↑z p, q p • f x • ch x p⟫ -/ exact (((inL (.refl _ z) (hv x)).mul (f x)).of fun p => by simp only [real_inner_smul_right]; ring).2.symm
    simp_rw [e]; rw [integral_integral_swap,←(inL (.refl _ z) (hU f)).2]
    --> ⊢ ∫ (y : Space) (x : Space), ⟪↑↑z y, q y • f x • ch x y⟫ = ∫ (x : Space), (fun p => ⟪↑↑z p, q p • (FF f) p⟫) x
    · congr 1; ext p; beta_reduce; rw [integral_inner,integral_smul,FFe]
      --> p : Space  ⊢ Integrable (fun x => q p • f x • ch x p) volume
      refine Integrable.smul (q p) (f:=fun x => f x • ch x p) (f.integrable.mono (Continuous.aestronglyMeasurable (by unfold ch; fun_prop)) (by simp))
    --> ⊢ Integrable (Function.uncurry fun x p => ⟪↑↑z p, q p • f x • ch x p⟫) (volume.prod volume)
    · refine (f.integrable.norm.mul_prod i).mono' ((Lp.aestronglyMeasurable z).comp_snd.inner (Continuous.aestronglyMeasurable (by unfold ch; fun_prop))) (.of_forall fun p => (norm_inner_le_norm _ _).trans_eq ?_)
      --> p : Space × Space
      --> ⊢ ‖↑↑z p.2‖ * ‖q p.2 • f p.1 • ch p.1 p.2‖ = ‖f p.1‖ * (‖↑↑z p.2‖ * ‖q p.2 • ch 0 p.2‖)
      simp only [norm_smul,chn]; /-> ⊢ ‖↑↑z p.2‖ * (‖q p.2‖ * (‖f p.1‖ * 1)) = ‖f p.1‖ * (‖↑↑z p.2‖ * (‖q p.2‖ * 1)) -/ ring
  refine ⟨fun i => (⟨⟨fun f => ⟪z i,U f⟫,fun f g => (Ui _ _).2.symm.trans (((Ui f _).add (Ui g _)).of fun x => mul_add ..).2⟩,fun c f => (Ui _ _).2.symm.trans (((Ui f _).mul c).of fun x => mul_left_comm ..).2⟩ : SS →ₗ[ℝ] ℝ) ∘ₗ ml VV,fun f h => ?_⟩
  --> f : SS
  --> h : ∀ (i : Fin 12), ((fun i => { toFun := fun f => ⟪z i, U f⟫, map_add' := ⋯, map_smul' := ⋯ } ∘ₗ ml VV) i) f = 0
  have a := hz (U (ml VV f)) h
  --> a : ∫ (x : Space), VV x * ⟪v x, U ((ml VV) f)⟫ ^ 2 ≤ tau * ‖U ((ml VV) f)‖ ^ 2
  clear h
  set g := ml VV f with hg
  have iq : Integrable fun x => VV x*⟪v x,U g⟫^2 := by simpa only [sq,mul_comm] using ((bc (U g)).mul (bc (U g))).int (VV.integrable (μ:=volume))
  have b := (((hi iq).add ((ipi f g).mul (tau^2))).sub ((Ui g (U g)).mul (2*tau))).pos fun x => by
    --> x : Space  ⊢ 0 ≤ VV x * ⟪v x, U g⟫ ^ 2 + tau ^ 2 * (f x * g x) - 2 * tau * (⟪v x, U g⟫ * g x)
    rw [show g x=VV x*f x from rfl]; /-> ⊢ 0 ≤ VV x * ⟪v x, U g⟫ ^ 2 + tau ^ 2 * (f x * (VV x * f x)) - 2 * tau * (⟪v x, U g⟫ * (VV x * f x)) -/ nlinarith only [mul_nonneg (VVp x) (sq_nonneg (⟪v x,U g⟫-tau*f x))]
  --> b : 0 ≤ (∫ (x : Space), VV x * ⟪v x, U g⟫ ^ 2) + tau ^ 2 * (ip f) g - 2 * tau * ⟪U g, U g⟫
  rw [←real_inner_self_eq_norm_sq] at a
  --> a : ∫ (x : Space), VV x * ⟪v x, U g⟫ ^ 2 ≤ tau * ⟪U g, U g⟫
  have c : ⟪U g,U g⟫≤tau*ip f g := le_of_mul_le_mul_left (by linarith only [a,b]) tp
  have d := (ipi g g).le ((ipi f g).mul vmax) (.of_forall fun x => by simp only [hg,mle]; /-> x : Space  ⊢ VV x * f x * (VV x * f x) ≤ vmax * (f x * (VV x * f x)) -/ nlinarith only [mul_nonneg (mul_nonneg (VVp x) (sub_nonneg.2 (VVm x))) (sq_nonneg (f x))])
  --> d : (ip g) g ≤ vmax * (ip f) g
  have e := ((plan f g).mul 2).le (((((plan f (LL f)).mul th).add ((plan f f).mul kap)).add ((plan g g).mul eps)).add (inL (hU g) (hU g))) (.of_forall fun p => by
    --> p : Space
    --> ⊢ 2 * ⟪(FF f) p, (FF g) p⟫ ≤ th * ⟪(FF f) p, (FF (LL f)) p⟫ + kap * ⟪(FF f) p, (FF f) p⟫ + eps * ⟪(FF g) p, (FF g) p⟫ + ⟪q p • (FF g) p, q p • (FF g) p⟫
    rw [qi,FL,real_inner_smul_right]
    --> ⊢ 2 * ⟪(FF f) p, (FF g) p⟫ ≤ th * (4 * Y p * ⟪(FF f) p, (FF f) p⟫) + kap * ⟪(FF f) p, (FF f) p⟫ + eps * ⟪(FF g) p, (FF g) p⟫ + kh (Y p) * ⟪(FF g) p, (FF g) p⟫
    have k := mul_le_mul_of_nonneg_right (khr F p) (real_inner_self_nonneg (x:=FF g p))
    --> k : 1 / (4 * th * Y p + kap) * ⟪(FF g) p, (FF g) p⟫ ≤ (eps + kh (Y p)) * ⟪(FF g) p, (FF g) p⟫
    have y (t : ℝ) (h : 0<t) (a b : ℂ) : 2*⟪a,b⟫≤t*⟪a,a⟫+1/t*⟪b,b⟫ := by
      have := real_inner_self_nonneg (x:=t • a-b)
      --> this : 0 ≤ ⟪t • a - b, t • a - b⟫
      simp only [inner_sub_left,inner_sub_right,real_inner_smul_left,real_inner_smul_right,real_inner_comm a b] at this
      --> this : 0 ≤ t * (t * ⟪a, a⟫) - t * ⟪a, b⟫ - (t * ⟪a, b⟫ - ⟪b, b⟫)
      field_simp; /-> ⊢ 2 * ⟪a, b⟫ * t ≤ t ^ 2 * ⟪a, a⟫ + ⟪b, b⟫ -/ linarith only [this]
    have := Yp p
    --> this : 0 ≤ Y p
    linarith only [k,y (4*th*Y p+kap) (by positivity) (FF f p) (FF g p)])
  --> e : 2 * (ip f) g ≤ th * (ip f) (LL f) + kap * (ip f) f + eps * (ip g) g + ⟪U g, U g⟫
  simp only [HHe,map_add,map_sub,map_smul,smul_eq_mul,←hg]
  --> ⊢ 0 ≤ th * (ip f) (LL f) + kap * (ip f) f - (ip f) g
  unfold tau at c; /-> c : ⟪U g, U g⟫ ≤ (1 - eps * vmax) * (ip f) g -/ linarith only [c,e,mul_le_mul_of_nonneg_left d ep]
def Lg (a : ℕ) : Ga := ⟨Ls a,Lx a,Ly a,Lz a,exp_pos _⟩
def ph (i : ℕ) := mix nL Lg (CL i)
lemma Hc (f g) : ip f (HH g)=ip g (HH f) := by
  rw [ipc]; /-> ⊢ (ip (HH g)) f = (ip g) (HH f) -/ simp [HHe,ipLc,ipm]
lemma LVe (a b) : ip (G (Lg a)) (ml VV (G (Lg b)))=Lv a b := ipV ..
lemma L1e (a b) : ip (G (Lg a)) (LL (G (Lg b)))=4*o1 (Ls a) (Lx a) (Ly a) (Lz a) (Ls b) (Lx b) (Ly b) (Lz b) := ip1 ..
lemma L0e (a b) : ip (G (Lg a)) (G (Lg b))=Lo a b := ipG ..
lemma lehm (F : Facts) (f) : 0 ≤ ip f (HH f)+∑ i ∈ range 12, (dL i)⁻¹*ip (HH (ph i)) f^2 := by
  obtain ⟨z,hz⟩ := count F
  --> z : Fin 12 → SS →ₗ[ℝ] ℝ;  hz : ∀ (f : SS), (∀ (i : Fin 12), (z i) f = 0) → 0 ≤ (ip f) (HH f)
  obtain ⟨c,⟨a,al,az⟩,h⟩ := under 13 (by simp) fun i a => z i (if a<12 then ph a else f)
  --> c : ℕ → ℝ;  h : ∀ (i : Fin 12), ∑ a ∈ range 13, c a * (z i) (if a < 12 then ph a else f) = 0;  a : ℕ
  --> al : a < 13;  az : c a ≠ 0
  have p := hz (∑ a ∈ range 12, c a • ph a+c 12 • f) fun i => by simpa [sum_range_succ] using h i
  --> p : 0 ≤ (ip (∑ a ∈ range 12, c a • ph a + c 12 • f)) (HH (∑ a ∈ range 12, c a • ph a + c 12 • f))
  have e (i j) : ∑ a ∈ range nL, ∑ b ∈ range nL, CL i a*CL j b*LH a b=ip.compl₂ HH (ph i) (ph j) := by
    unfold ph mix; rw [bil]; sc1; sc1; simp only [LinearMap.compl₂_apply,HHe,map_add,map_sub,map_smul,smul_eq_mul,LVe,L1e,L0e,LH]; /-> x✝² : x✝³ ∈ range nL;  x✝ : x✝¹ ∈ range nL  ⊢ CL i x✝³ * CL j x✝¹ * (4 * th * o1 (Ls x✝³) (Lx x✝³) (Ly x✝³) (Lz x✝³) (Ls x✝¹) (Lx x✝¹) (Ly x✝¹) (Lz x✝¹) + kap * Lo x✝³ x✝¹ - Lv x✝³ x✝¹) = CL i x✝³ * CL j x✝¹ * (th * (4 * o1 (Ls x✝³) (Lx x✝³) (Ly x✝³) (Lz x✝³) (Ls x✝¹) (Lx x✝¹) (Ly x✝¹) (Lz x✝¹)) + kap * Lo x✝³ x✝¹ - Lv x✝³ x✝¹) -/ ring
  have q := F.lp c
  simp +contextual only [e,mul_sub,sub_mul,sum_sub_distrib,mul_ite,ite_mul,mul_zero,zero_mul,sum_ite_eq,if_true,mul_neg,neg_mul,sum_neg_distrib] at q
  --> q : 0 ≤ -∑ x ∈ range 12, ∑ x_1 ∈ range 12, c x * ((ip.compl₂ HH) (ph x)) (ph x_1) * c x_1 - ∑ x ∈ range 12, c x * dL x * c x
  simp only [mul_right_comm _ (ip.compl₂ HH _ _)] at q
  --> q : 0 ≤ -∑ x ∈ range 12, ∑ x_1 ∈ range 12, c x * c x_1 * ((ip.compl₂ HH) (ph x)) (ph x_1) - ∑ x ∈ range 12, c x * dL x * c x
  rw [←bil,LinearMap.compl₂_apply] at q
  --> q : 0 ≤ -(ip (∑ a ∈ range 12, c a • ph a)) (HH (∑ a ∈ range 12, c a • ph a)) - ∑ x ∈ range 12, c x * dL x * c x
  have r : ip f (HH (∑ a ∈ range 12, c a • ph a))=∑ a ∈ range 12, c a*ip (HH (ph a)) f := by simp only [map_sum,map_smul,smul_eq_mul]; /-> ⊢ ∑ x ∈ range 12, c x * (ip f) (HH (ph x)) = ∑ a ∈ range 12, c a * (ip (HH (ph a))) f -/ simp only [ipc f]
  generalize ∑ a ∈ range 12, c a • ph a=g at p q r
  --> g : SS;  p : 0 ≤ (ip (g + c 12 • f)) (HH (g + c 12 • f))
  --> q : 0 ≤ -(ip g) (HH g) - ∑ x ∈ range 12, c x * dL x * c x
  --> r : (ip f) (HH g) = ∑ a ∈ range 12, c a * (ip (HH (ph a))) f
  simp only [map_add,map_smul,LinearMap.add_apply,LinearMap.smul_apply,smul_eq_mul,Hc g f] at p
  --> p : 0 ≤ (ip g) (HH g) + c 12 * (ip f) (HH g) + c 12 * ((ip f) (HH g) + c 12 * (ip f) (HH f))
  have d (i) (h : i ∈ range 12) := F.dl i (mem_range.1 h)
  --> d : ∀ i ∈ range 12, 0 < dL i
  have n : c 12≠0 := fun n => by
    --> n : c 12 = 0  ⊢ False
    have m : a ∈ range 12 := mem_range.2 (lt_of_le_of_ne (by omega) fun e => az (e ▸ n))
    have : 0<∑ i ∈ range 12, c i*dL i*c i := sum_pos' (fun i m => by nlinarith only [d i m,sq_nonneg (c i)]) ⟨a,m,by nlinarith only [d a m,mul_self_pos.2 az]⟩
    rw [n] at p; /-> p : 0 ≤ (ip g) (HH g) + 0 * (ip f) (HH g) + 0 * ((ip f) (HH g) + 0 * (ip f) (HH f)) -/ linarith
  have s : 2*c 12*ip f (HH g)≤∑ i ∈ range 12, c i*dL i*c i+c 12^2*∑ i ∈ range 12, (dL i)⁻¹*ip (HH (ph i)) f^2 := by
    rw [r,mul_sum,mul_sum,←sum_add_distrib]; refine sum_le_sum fun i m => ?_
    --> i : ℕ;  m : i ∈ range 12
    --> ⊢ 2 * c 12 * (c i * (ip (HH (ph i))) f) ≤ c i * dL i * c i + c 12 ^ 2 * ((dL i)⁻¹ * (ip (HH (ph i))) f ^ 2)
    have := d i m; field_simp; /-> this : 0 < dL i  ⊢ 2 * c 12 * c i * (ip (HH (ph i))) f * dL i ≤ c i ^ 2 * dL i ^ 2 + c 12 ^ 2 * (ip (HH (ph i))) f ^ 2 -/ nlinarith only [sq_nonneg (c i*dL i-c 12*ip (HH (ph i)) f)]
  exact le_of_mul_le_mul_left (by linarith) (mul_self_pos.2 n)
lemma L2e (a b) : L2 a b=ip (HH (G (Lg a))) (HH (G (Lg b))) := by
  have x (a b) : ip (LL (G (Lg a))) (ml VV (G (Lg b)))=4*LX a b := by
    have this (a b) : ml (G a) (G b)=ov a b • G (pr a b) := by ext x; /-> x : Space  ⊢ ((ml (G a)) (G b)) x = (ov a b • G (pr a b)) x -/ exact Gm a b x
    rw [ipLc]; simp only [VV,mix,map_sum,map_smul,LinearMap.sum_apply,LinearMap.smul_apply,this,ip1,smul_eq_mul,LX,mul_sum]
    --> ⊢ ∑ x ∈ range nV, vc x * (ov (Vg x) (Lg b) * (4 * N1 ((Lg a).s + (pr (Vg x) (Lg b)).s) (dd (Lg a).c (pr (Vg x) (Lg b)).c))) = ∑ i ∈ range nV, 4 * (vc i * o0 (Vs i) (Vx i) (Vy i) (Vz i) (Ls b) (Lx b) (Ly b) (Lz b) * o1 (Ls a) (Lx a) (Ly a) (Lz a) (Vs i * Ls b / (Vs i + Ls b)) ((Ls b * Vx i + Vs i * Lx b) / (Vs i + Ls b)) ((Ls b * Vy i + Vs i * Ly b) / (Vs i + Ls b)) ((Ls b * Vz i + Vs i * Lz b) / (Vs i + Ls b)))
    refine sum_congr rfl fun m _ => ?_; change _=4*(vc m*ov (Vg m) (Lg b)*N1 ((Lg a).s+(pr (Vg m) (Lg b)).s) (dd (Lg a).c (pr (Vg m) (Lg b)).c)); /-> m : ℕ;  x✝ : m ∈ range nV  ⊢ vc m * (ov (Vg m) (Lg b) * (4 * N1 ((Lg a).s + (pr (Vg m) (Lg b)).s) (dd (Lg a).c (pr (Vg m) (Lg b)).c))) = 4 * (vc m * ov (Vg m) (Lg b) * N1 ((Lg a).s + (pr (Vg m) (Lg b)).s) (dd (Lg a).c (pr (Vg m) (Lg b)).c)) -/ ring
  have v : ip (ml VV (G (Lg a))) (ml VV (G (Lg b)))=Lo a b*∑ m ∈ range nV, ∑ n ∈ range (m+1), VW m n*o0 (Lps a b) (Lpx a b) (Lpy a b) (Lpz a b) (Vps m n) (Vpx m n) (Vpy m n) (Vpz m n) := by
    rw [ipe]
    --> ⊢ ∫ (x : Space), ((ml VV) (G (Lg a))) x * ((ml VV) (G (Lg b))) x = …
    refine (((HI.sum (range nV) fun m => HI.sum (range (m+1)) fun n => (G2 (pr (Lg a) (Lg b)) (pr (Vg m) (Vg n))).mul (wt m n*vc m*vc n*ov (Vg m) (Vg n))).mul (ov (Lg a) (Lg b))).of fun x => ?_).2
    --> x : Space
    --> ⊢ … = ov (Lg a) (Lg b) * ∑ i ∈ range nV, ∑ i_1 ∈ range (i + 1), wt i i_1 * vc i * vc i_1 * ov (Vg i) (Vg i_1) * ((G (pr (Lg a) (Lg b))) x * (G (pr (Vg i) (Vg i_1))) x)
    rw [mle,mle,mul_mul_mul_comm,Gm,VV,mixe,sum_mul_sum,←tri _ _ fun _ _ => mul_comm ..]
    --> ⊢ (∑ a ∈ range nV, ∑ b ∈ range (a + 1), wt a b * (vc a * (G (Vg a)) x * (vc b * (G (Vg b)) x))) * (ov (Lg a) (Lg b) * (G (pr (Lg a) (Lg b))) x) = …
    simp only [mul_sum,sum_mul]; sc1; sc1; rw [mul_mul_mul_comm (vc _),Gm]; /-> x✝² : x✝³ ∈ range nV;  x✝ : x✝¹ ∈ range (x✝³ + 1)  ⊢ wt x✝³ x✝¹ * (vc x✝³ * vc x✝¹ * (ov (Vg x✝³) (Vg x✝¹) * (G (pr (Vg x✝³) (Vg x✝¹))) x)) * … = ov (Lg a) (Lg b) * (wt x✝³ x✝¹ * vc x✝³ * vc x✝¹ * ov (Vg x✝³) (Vg x✝¹) * ((G (pr (Lg a) (Lg b))) x * (G (pr (Vg x✝³) (Vg x✝¹))) x)) -/ ring
  have t : ip (LL (G (Lg a))) (LL (G (Lg b)))=16*o2 (Ls a) (Lx a) (Ly a) (Lz a) (Ls b) (Lx b) (Ly b) (Lz b) := ip2 ..
  simp only [HHe,map_add,map_sub,map_smul,LinearMap.add_apply,LinearMap.sub_apply,LinearMap.smul_apply,smul_eq_mul]
  --> ⊢ L2 a b = th * (th * (ip (LL (G (Lg a)))) (LL (G (Lg b))) + kap * (ip (G (Lg a))) (LL (G (Lg b))) - (ip ((ml VV) (G (Lg a)))) (LL (G (Lg b)))) + kap * (th * (ip (LL (G (Lg a)))) (G (Lg b)) + kap * (ip (G (Lg a))) (G (Lg b)) - (ip ((ml VV) (G (Lg a)))) (G (Lg b))) - (th * (ip (LL (G (Lg a)))) ((ml VV) (G (Lg b))) + kap * (ip (G (Lg a))) ((ml VV) (G (Lg b))) - (ip ((ml VV) (G (Lg a)))) ((ml VV) (G (Lg b))))
  rw [v,t,x,ipc (ml _ _) (LL _),x]; simp only [ipLc,ipm,LVe,L1e,L0e,L2]; ring
lemma ELe : EL=∑ i ∈ range 12, (dL i)⁻¹*ip (HH (ph i)) (HH (ph i)) := by
  have this (i) : ip (HH (ph i)) (HH (ph i))=_ := bil (ip.compl₁₂ HH HH) (range nL) (fun a => G (Lg a)) (CL i) (CL i)
  --> this : ∀ (i : ℕ), (ip (HH (ph i))) (HH (ph i)) = ∑ a ∈ range nL, ∑ b ∈ range nL, CL i a * CL i b * ((ip.compl₁₂ HH HH) (G (Lg a))) (G (Lg b))
  rw [EL,tri _ _ fun a b => by rw [L2e,L2e,ipc]; /-> a b : ℕ  ⊢ (∑ i ∈ range 12, CL i a * CL i b / dL i) * (ip (HH (G (Lg b)))) (HH (G (Lg a))) = (∑ i ∈ range 12, CL i b * CL i a / dL i) * (ip (HH (G (Lg b)))) (HH (G (Lg a))) -/ simp only [mul_comm]]
  --> ⊢ ∑ a ∈ range nL, ∑ b ∈ range nL, (∑ i ∈ range 12, CL i a * CL i b / dL i) * L2 a b = …
  simp only [this,LinearMap.compl₁₂_apply,←L2e,mul_sum,sum_mul]; symm; rw [sum_comm]; sc1; rw [sum_comm]; /-> x✝¹ : ℕ;  x✝ : x✝¹ ∈ range nL  ⊢ ∑ y ∈ range nL, ∑ x ∈ range 12, (dL x)⁻¹ * (CL x x✝¹ * CL x y * L2 x✝¹ y) = ∑ x ∈ range nL, ∑ i ∈ range 12, CL i x✝¹ * CL i x / dL i * L2 x✝¹ x -/ scr
abbrev XX := Fin 24 → Space
abbrev XR := Fin 23 → Space
def ins (i : Fin 24) (y : Space) (r : XR) : XX := Fin.insertNth (α:=fun _ => Space) i y r
@[simp] lemma ins1 (i y r) : ins i y r i=y := by simp [ins]
@[simp] lemma ins2 (i y r j) : ins i y r (i.succAbove j)=r j := by simp [ins]
lemma insu (i y z r) : Function.update (ins i y r) i z=ins i z r := by simp [ins]
lemma insr (i y) (x : XX) : ins i y (fun j => x (i.succAbove j))=Function.update x i y := Fin.insertNth_removeNth (α:=fun _ => Space) i y x
lemma spl (i) (f : XX → ℝ) : (Integrable (fun q : Space × XR => f (ins i q.1 q.2)) (volume.prod volume) ↔ Integrable f) ∧ ∫ q : Space × XR, f (ins i q.1 q.2) ∂(volume.prod volume)=∫ x, f x := by
  have m := (volume_preserving_piFinSuccAbove (fun _ : Fin 24 => Space) i).symm
  --> m : MeasurePreserving (⇑(MeasurableEquiv.piFinSuccAbove (fun x => Space) i).symm) volume volume
  exact ⟨m.integrable_comp_emb (MeasurableEquiv.measurableEmbedding _),m.integral_comp' f⟩
lemma HI.sl {f : XX → ℝ} {a} (h : HI f a) (i) : HI (fun r => ∫ y, f (ins i y r)) a := by
  have k := (spl i f).1.2 h.1
  --> k : Integrable (fun q => f (ins i q.1 q.2)) (volume.prod volume)
  exact ⟨k.integral_prod_right,by rw [←h.2,←(spl i f).2,integral_prod_symm _ k]⟩
def pd (f : XX → ℝ) (i : Fin 24) (k : Fin 3) (x : XX) := fderiv ℝ f x (Pi.single i (ee k))
def KE (f : XX → ℝ) (i x) := ∑ k, pd f i k x^2
structure Tst (f : XX → ℝ) : Prop where
  s : ContDiff ℝ (⊤:ℕ∞) f
  c : HasCompactSupport f
section
variable {f : XX → ℝ} (t : Tst f)
include t
lemma Tst.pc (i k) : Continuous (pd f i k) := (t.s.continuous_fderiv (by simp)).clm_apply continuous_const
lemma Tst.ke (i) : Integrable (KE f i) := integrable_finset_sum _ fun k _ => ((t.pc i k).memLp_of_hasCompactSupport (t.c.fderiv_apply ℝ _)).integrable_sq
lemma Tst.i1 {w : XX → ℝ} (c : Continuous w) : Integrable fun x => w x*f x := (c.mul t.s.continuous).integrable_of_hasCompactSupport t.c.mul_left
lemma Tst.i2 {w : XX → ℝ} (c : Continuous w) : Integrable fun x => w x*f x^2 := by simpa [sq,mul_assoc] using t.i1 (c.mul t.s.continuous)
lemma Tst.hardy (i) (l : XX → Space) (c : Continuous l) (hl : ∀ (x : XX) (s : ℝ) (v : Space), l (x+s • (Pi.single i v : XX))=l x+s • v) (nz : ∀ᵐ x, l x≠0) :
    ∃ a, HI (fun x => 1/‖l x‖^2*f x^2) a ∧ a≤4*∫ x, KE f i x := by
  have fc := t.s.continuous
  --> fc : Continuous f
  have r (d : ℝ) (h : 0<d) : Integrable (fun x => 1/(‖l x‖^2+d)*f x^2) ∧ ∫ x, 1/(‖l x‖^2+d)*f x^2≤4*∫ x, KE f i x := by
    have i0 : Integrable (fun x => 1/(‖l x‖^2+d)*f x^2) := t.i2 (by fun_prop (disch := intros; /-> x✝ : XX  ⊢ ‖l x✝‖ ^ 2 + d ≠ 0 -/ positivity))
    have b (k : Fin 3) : HI (fun x => l x k/(‖l x‖^2+d)*(2*pd f i k x*f x)+(‖l x‖^2+d-2*l x k^2)/(‖l x‖^2+d)^2*f x^2) 0 := by
      have := t.pc i k
      --> this : Continuous (pd f i k)
      have c1 : Continuous fun x => l x k/(‖l x‖^2+d) := by fun_prop (disch := intros; positivity)
      have i1 : Integrable fun x => l x k/(‖l x‖^2+d)*(2*pd f i k x*f x) := by simpa [mul_assoc] using t.i1 (c1.mul (this.const_mul 2))
      have i2 : Integrable fun x => (‖l x‖^2+d-2*l x k^2)/(‖l x‖^2+d)^2*f x^2 := t.i2 (by fun_prop (disch := intros; /-> x✝ : XX  ⊢ (‖l x✝‖ ^ 2 + d) ^ 2 ≠ 0 -/ positivity))
      refine ((hi i1).add (hi i2)).to (fun _ => rfl) (add_eq_zero_iff_eq_neg.2 ?_).symm
      --> ⊢ ∫ (x : XX), … = -∫ (x : XX), …
      refine integral_bilinear_hasLineDerivAt_right_eq_neg_left_of_integrable (B:=ContinuousLinearMap.mul ℝ ℝ) (v:=(Pi.single i (ee k):XX)) i2 i1 (t.i2 c1) (fun x _ => ?_) (fun x _ => ?_)
      --> x : Fin 24 → Space;  x✝ : x ∈ tsupport fun x => f x ^ 2
      --> ⊢ HasLineDerivAt ℝ (fun x => (l x).ofLp k / (‖l x‖ ^ 2 + d)) (… / (‖l x‖ ^ 2 + d) ^ 2) x (Pi.single i (ee k))
      · unfold HasLineDerivAt; simp only [hl]
        --> ⊢ HasDerivAt (fun t => (l x + t • ee k).ofLp k / (‖l x + t • ee k‖ ^ 2 + d)) … 0
        have a := (((hasDerivAt_id' (0:ℝ)).smul_const (ee k)).const_add (l x)).norm_sq.add_const d
        --> a : HasDerivAt (fun x_1 => ‖l x + x_1 • ee k‖ ^ 2 + d) (2 * ⟪l x + 0 • ee k, 1 • ee k⟫) 0
        have b := ((hasDerivAt_id' (0:ℝ)).const_add (l x k)).fun_div a (by positivity)
        --> b : HasDerivAt (fun y => ((l x).ofLp k + y) / (‖l x + y • ee k‖ ^ 2 + d)) ((1 * (‖l x + 0 • ee k‖ ^ 2 + d) - ((l x).ofLp k + 0) * (2 * ⟪l x + 0 • ee k, 1 • ee k⟫)) / (‖l x + 0 • ee k‖ ^ 2 + d) ^ 2) 0
        simp only [PiLp.add_apply,PiLp.smul_apply,EuclideanSpace.single_apply,if_true,smul_eq_mul,mul_one]
        --> ⊢ HasDerivAt (fun t => ((l x).ofLp k + t) / (‖l x + t • ee k‖ ^ 2 + d)) … 0
        exact b.congr_deriv (by simp [EuclideanSpace.inner_single_right]; /-> ⊢ (‖l x‖ ^ 2 + d - (l x).ofLp k * (2 * (l x).ofLp k)) / (‖l x‖ ^ 2 + d) ^ 2 = … / (‖l x‖ ^ 2 + d) ^ 2 -/ ring)
      --> x : Fin 24 → Space;  x✝ : x ∈ tsupport fun x => (l x).ofLp k / (‖l x‖ ^ 2 + d)
      --> ⊢ HasLineDerivAt ℝ (fun x => f x ^ 2) (2 * pd f i k x * f x) x (Pi.single i (ee k))
      · have a := ((t.s.differentiable (by simp)) x).hasFDerivAt.hasLineDerivAt (Pi.single i (ee k))
        --> a : HasLineDerivAt ℝ f ((fderiv ℝ f x) (Pi.single i (ee k))) x (Pi.single i (ee k))
        exact (HasDerivAt.fun_pow a 2).congr_deriv (by simp [pd]; /-> ⊢ 2 * f x * (fderiv ℝ f x) (Pi.single i (ee k)) = 2 * (fderiv ℝ f x) (Pi.single i (ee k)) * f x -/ ring)
    refine ⟨i0,((hi i0).le (((hi (t.ke i)).mul 4).add ((HI.sum univ b).mul 2)) (.of_forall fun x => ?_)).trans_eq (by simp)⟩
    --> x : XX
    --> ⊢ 1 / (‖l x‖ ^ 2 + d) * f x ^ 2 ≤ 4 * KE f i x + 2 * ∑ i_1, ((l x).ofLp i_1 / (‖l x‖ ^ 2 + d) * (2 * pd f i i_1 x * f x) + (‖l x‖ ^ 2 + d - 2 * (l x).ofLp i_1 ^ 2) / (‖l x‖ ^ 2 + d) ^ 2 * f x ^ 2)
    have p : 0≤∑ k, (2*pd f i k x+l x k/(‖l x‖^2+d)*f x)^2+5*d/(‖l x‖^2+d)^2*f x^2 := by positivity
    refine sub_nonneg.1 (p.trans_eq ?_)
    --> ⊢ ∑ k, (2 * pd f i k x + (l x).ofLp k / (‖l x‖ ^ 2 + d) * f x) ^ 2 + 5 * d / (‖l x‖ ^ 2 + d) ^ 2 * f x ^ 2 = … - 1 / (‖l x‖ ^ 2 + d) * f x ^ 2
    simp only [KE,EuclideanSpace.norm_sq_eq,Fin.sum_univ_three,norm_eq_abs,sq_abs]; field_simp; ring
  have m : Measurable fun x => 1/‖l x‖^2*f x^2 := by fun_prop
  have q : ∫⁻ x, ENNReal.ofReal (1/‖l x‖^2*f x^2)≤ENNReal.ofReal (4*∫ x, KE f i x) := by
    refine le_of_tendsto' (lintegral_tendsto_of_tendsto_of_monotone (f:=fun (n : ℕ) x => ENNReal.ofReal (1/(‖l x‖^2+1/(n+1))*f x^2)) (fun n => Measurable.aemeasurable (by fun_prop)) (.of_forall fun x a b h => by dsimp only; gcongr) (nz.mono fun x h => ?_)) fun n => ?_
    --> x : XX;  h : l x ≠ 0
    --> ⊢ Filter.Tendsto (fun n => ENNReal.ofReal (1 / (‖l x‖ ^ 2 + 1 / (↑n + 1)) * f x ^ 2)) Filter.atTop (nhds (ENNReal.ofReal (1 / ‖l x‖ ^ 2 * f x ^ 2)))
    · refine ENNReal.tendsto_ofReal ((tendsto_const_nhds.div ?_ (by positivity)).mul_const _)
      --> ⊢ Filter.Tendsto (fun n => ‖l x‖ ^ 2 + 1 / (↑n + 1)) Filter.atTop (nhds (‖l x‖ ^ 2))
      simpa using tendsto_one_div_add_atTop_nhds_zero_nat.const_add (‖l x‖^2)
    --> n : ℕ  ⊢ ∫⁻ (x : XX), ENNReal.ofReal (1 / (‖l x‖ ^ 2 + 1 / (↑n + 1)) * f x ^ 2) ≤ …
    · have a := r (1/(n+1)) (by positivity)
      --> a : Integrable (fun x => 1 / (‖l x‖ ^ 2 + 1 / (↑n + 1)) * f x ^ 2) volume ∧ ∫ (x : XX), 1 / (‖l x‖ ^ 2 + 1 / (↑n + 1)) * f x ^ 2 ≤ 4 * ∫ (x : XX), KE f i x
      rw [←ofReal_integral_eq_lintegral_ofReal a.1 (.of_forall fun x => by dsimp; positivity)]; /-> ⊢ ENNReal.ofReal (∫ (x : XX), 1 / (‖l x‖ ^ 2 + 1 / (↑n + 1)) * f x ^ 2) ≤ … -/ exact ENNReal.ofReal_le_ofReal a.2
  have p : 0 ≤ᵐ[volume] fun x => 1/‖l x‖^2*f x^2 := .of_forall fun x => by dsimp; /-> x : XX  ⊢ 0 ≤ 1 / ‖l x‖ ^ 2 * f x ^ 2 -/ positivity
  refine ⟨_,hi ⟨m.aestronglyMeasurable,(hasFiniteIntegral_iff_ofReal p).2 (q.trans_lt ENNReal.ofReal_lt_top)⟩,?_⟩
  --> ⊢ ∫ (x : XX), 1 / ‖l x‖ ^ 2 * f x ^ 2 ≤ 4 * ∫ (x : XX), KE f i x
  rw [integral_eq_lintegral_of_nonneg_ae p m.aestronglyMeasurable]
  --> ⊢ (∫⁻ (a : XX), ENNReal.ofReal (1 / ‖l a‖ ^ 2 * f a ^ 2)).toReal ≤ 4 * ∫ (x : XX), KE f i x
  exact ENNReal.toReal_le_of_le_ofReal (by unfold KE; positivity) q
lemma Tst.slice (i r) : ∃ g : SS, (∀ y, g y=f (ins i y r)) ∧ ∀ k y, DD k g y=pd f i k (ins i y r) := by
  have e : (fun y => f (ins i y r))=f ∘ Function.update (ins i 0 r) i := by ext; /-> x✝ : Space  ⊢ f (ins i x✝ r) = (f ∘ Function.update (ins i 0 r) i) x✝ -/ simp only [Function.comp,insu]
  have c : HasCompactSupport fun y => f (ins i y r) := .intro (IsCompact.image t.c (continuous_apply i)) fun y h => by
    --> y : Space;  h : y ∉ (fun p => p i) '' tsupport f  ⊢ f (ins i y r) = 0
    by_contra n; /-> n : ¬f (ins i y r) = 0  ⊢ False -/ exact h ⟨_,subset_tsupport _ n,ins1 ..⟩
  refine ⟨c.toSchwartzMap (e ▸ t.s.comp (contDiff_update _ _ _)),fun _ => rfl,fun k y => ?_⟩
  --> k : Fin 3;  y : Space  ⊢ ((DD k) (c.toSchwartzMap ⋯)) y = pd f i k (ins i y r)
  change fderiv ℝ (fun y => f (ins i y r)) y (ee k)=_
  --> ⊢ (fderiv ℝ (fun y => f (ins i y r)) y) (ee k) = pd f i k (ins i y r)
  rw [e,((t.s.differentiable (by simp) _).hasFDerivAt.comp y (hasFDerivAt_update (ins i 0 r) y)).fderiv,insu,pd,ContinuousLinearMap.comp_apply]
  --> ⊢ (fderiv ℝ f (ins i y r)) ((ContinuousLinearMap.pi (Pi.single i (ContinuousLinearMap.id ℝ Space))) (ee k)) = (fderiv ℝ f (ins i y r)) (Pi.single i (ee k))
  congr 1; funext j; /-> j : Fin 24  ⊢ (ContinuousLinearMap.pi (Pi.single i (ContinuousLinearMap.id ℝ Space))) (ee k) j = Pi.single i (ee k) j -/ by_cases h : j=i <;> simp [h,Pi.single_apply]
end
def AA (f : XX → ℝ) (w : SS) (i r) := ∫ y, w y*f (ins i y r)
lemma Tst.aa {f} (t : Tst f) (w i) : Continuous (AA f w i) ∧ Integrable fun r => AA f w i r^2 := by
  have fc := t.s.continuous
  --> fc : Continuous f
  obtain ⟨C,b⟩ := t.c.exists_bound_of_continuous fc
  --> C : ℝ;  b : ∀ (x : XX), ‖f x‖ ≤ C
  have c : Continuous (AA f w i) := continuous_of_dominated (fun r => Continuous.aestronglyMeasurable (by unfold ins; fun_prop)) (fun r => .of_forall fun y => norm_mul_le_of_le le_rfl (b _)) (w.integrable.norm.mul_const C) (.of_forall fun y => by unfold ins; /-> y : Space  ⊢ Continuous fun x => w y * f (i.insertNth y x) -/ fun_prop)
  refine ⟨c,(c.memLp_of_hasCompactSupport (.intro (IsCompact.image t.c (f:=fun x j => x (i.succAbove j)) (by fun_prop)) fun r h => ?_)).integrable_sq⟩
  --> r : XR;  h : r ∉ (fun x j => x (i.succAbove j)) '' tsupport f  ⊢ AA f w i r = 0
  have this (y) : f (ins i y r)=0 := by by_contra n; exact h ⟨_,subset_tsupport _ n,by simp⟩
  simp [AA,this]
lemma Tst.pauli {f} (t : Tst f) (P : Pauli 12 f) (N : HI (fun x => f x^2) 1) (w) : ∑ i, ∫ r, AA f w i r^2≤2*ip w w := by
  have fc := t.s.continuous
  --> fc : Continuous f
  let b (i) (x : XX) := w (x i)*AA f w i fun j => x (i.succAbove j)
  have bi (i y r) : b i (ins i y r)=w y*AA f w i r := by simp [b]
  have b2 (i) : HI (fun x => b i x*b i x) (ip w w*∫ r, AA f w i r^2) := by
    rw [HI,←(spl i _).1,←(spl i _).2]; simp only [bi,mul_mul_mul_comm _ (AA ..) (w _),←sq (AA ..)]
    --> ⊢ Integrable (fun q => w q.1 * w q.1 * AA f w i q.2 ^ 2) (volume.prod volume) ∧ ∫ (q : Space × XR), w q.1 * w q.1 * AA f w i q.2 ^ 2 ∂volume.prod volume = (ip w) w * ∫ (r : XR), AA f w i r ^ 2
    exact ⟨(ipi w w).1.mul_prod (t.aa w i).2,integral_prod_mul (fun y => w y*w y) fun r => AA f w i r^2⟩
  have bm (i) : MemLp (b i) 2 := (memLp_two_iff_integrable_sq (Continuous.aestronglyMeasurable (by have := (t.aa w i).1; fun_prop))).2 (by simpa only [sq] using (b2 i).1)
  have bf (i) : HI (fun x => b i x*f x) (∫ r, AA f w i r^2) := by
    have k : Integrable fun x => b i x*f x := (bm i).integrable_mul (q:=2) (fc.memLp_of_hasCompactSupport t.c)
    refine ⟨k,?_⟩; rw [←((hi k).sl i).2]; simp only [bi,mul_right_comm _ (AA ..),integral_mul_const,sq]; /-> ⊢ ∫ (x : XR), (∫ (a : Space), w a * f (ins i a x)) * AA f w i x = ∫ (r : XR), AA f w i r * AA f w i r -/ rfl
  have bo (i j : Fin 24) (s : i.val<12 ↔ j.val<12) : HI (fun x => b i x*b j x) (if i=j then ip w w*∫ r, AA f w i r^2 else 0) := by
    split_ifs with e
    --> e : i = j  ⊢ HI (fun x => b i x * b j x) ((ip w) w * ∫ (r : XR), AA f w i r ^ 2)
    · subst e; /-> s : ↑i < 12 ↔ ↑i < 12  ⊢ HI (fun x => b i x * b i x) ((ip w) w * ∫ (r : XR), AA f w i r ^ 2) -/ exact b2 i
    --> e : ¬i = j  ⊢ HI (fun x => b i x * b j x) 0
    have k : Integrable fun x => b i x*b j x := (bm i).integrable_mul (bm j)
    refine ⟨k,?_⟩; rw [←((hi k).sl i).2]; refine integral_eq_zero_of_ae (.of_forall fun r => ?_)
    --> r : XR  ⊢ (fun r => ∫ (y : Space), b i (ins i y r) * b j (ins i y r)) r = 0 r
    let g (y z) := f (Function.update (ins i y r) j z)
    have an (y z) : g z y= -g y z := by
      simp only [g]; rw [←P i j e s,←insu i 0 z,←insu i 0 y]; congr 1; funext k
      --> k : Fin 24
      --> ⊢ Function.update (Function.update (ins i 0 r) i z) j y k = (Function.update (Function.update (ins i 0 r) i y) j z ∘ ⇑(Equiv.swap i j)) k
      simp only [Function.comp,Function.update_apply,Equiv.swap_apply_def]; /-> ⊢ (if k = j then y else if k = i then z else ins i 0 r k) = if (if k = i then j else if k = j then i else k) = j then z else if (if k = i then j else if k = j then i else k) = i then y else ins i 0 r (if k = i then j else if k = j then i else k) -/ split_ifs <;> first | rfl | omega
    obtain ⟨C,c⟩ := t.c.exists_bound_of_continuous fc
    --> C : ℝ;  c : ∀ (x : XX), ‖f x‖ ≤ C
    have bc : BC fun q : Space × Space => g q.1 q.2 := ⟨by simp only [g,ins]; fun_prop,C,fun _ => c _⟩
    have z : ∫ y, ∫ z, g y z*(w y*w z)= -∫ y, ∫ z, g y z*(w y*w z) := by
      refine (integral_integral_swap (bc.int (w.integrable.mul_prod w.integrable))).trans ?_
      --> ⊢ ∫ (y : Space) (x : Space), g x y * (w x * w y) = -∫ (y : Space) (z : Space), g y z * (w y * w z)
      simp only [←integral_neg]; congr 1; ext y; congr 1; ext z; rw [an y z]; /-> y z : Space  ⊢ -g y z * (w z * w y) = -(g y z * (w y * w z)) -/ ring
    have u (y) : b i (ins i y r)*b j (ins i y r)=(AA f w i r*w (ins i 0 r j))*∫ z, g y z*(w y*w z) := by
      have a : ins i y r j=ins i 0 r j := by rw [←insu i 0 y,Function.update_of_ne (Ne.symm e)]
      rw [bi]; simp only [b,a,show ∀ z, g y z*(w y*w z)=w y*(w z*g y z) from fun z => by ring,integral_const_mul]; simp only [AA,insr,g]; /-> ⊢ (w y * ∫ (y : Space), w y * f (ins i y r)) * (w (ins i 0 r j) * ∫ (y_1 : Space), w y_1 * f (Function.update (ins i y r) j y_1)) = (∫ (y : Space), w y * f (ins i y r)) * w (ins i 0 r j) * (w y * ∫ (a : Space), w a * f (Function.update (ins i y r) j a)) -/ ring
    simp only [u,integral_const_mul,self_eq_neg.1 z]; /-> ⊢ AA f w i r * w (ins i 0 r j) * 0 = 0 r -/ simp
  have wp := (ipi w w).pos fun _ => mul_self_nonneg _
  --> wp : 0 ≤ (ip w) w
  have h (s : Finset (Fin 24)) (hs : ∀ i ∈ s, ∀ j ∈ s, (i.val<12 ↔ j.val<12)) : ∑ i ∈ s, ∫ r, AA f w i r^2 ≤ ip w w := by
    have q (c : ℝ) := (((HI.sum' s fun i a => HI.sum' s fun j d => bo i j (hs i a j d)).add (N.mul (c^2))).sub ((HI.sum s bf).mul (2*c))).pos fun x => by
      --> c : ℝ;  x : XX
      --> ⊢ 0 ≤ ∑ i ∈ s, ∑ i_1 ∈ s, b i x * b i_1 x + c ^ 2 * f x ^ 2 - 2 * c * ∑ i ∈ s, b i x * f x
      rw [←sum_mul_sum,←sum_mul s _ (f x)]; /-> ⊢ 0 ≤ (∑ i ∈ s, b i x) * ∑ j ∈ s, b j x + c ^ 2 * f x ^ 2 - 2 * c * ((∑ i ∈ s, b i x) * f x) -/ nlinarith only [sq_nonneg (∑ i ∈ s, b i x-c*f x)]
    --> q : ∀ (c : ℝ), 0 ≤ (∑ i ∈ s, ∑ i_1 ∈ s, if i = i_1 then (ip w) w * ∫ (r : XR), AA f w i r ^ 2 else 0) + c ^ 2 * 1 - 2 * c * ∑ i ∈ s, ∫ (r : XR), AA f w i r ^ 2
    simp +contextual only [sum_ite_eq,if_true,←mul_sum] at q
    --> q : ∀ (c : ℝ), 0 ≤ ((ip w) w * ∑ i ∈ s, ∫ (r : XR), AA f w i r ^ 2) + c ^ 2 * 1 - …
    generalize ∑ i ∈ s, ∫ r, AA f w i r^2=n at *
    --> n : ℝ;  q : ∀ (c : ℝ), 0 ≤ (ip w) w * n + c ^ 2 * 1 - 2 * c * n  ⊢ n ≤ (ip w) w
    by_contra! l; /-> l : (ip w) w < n  ⊢ False -/ nlinarith only [q n,mul_pos (wp.trans_lt l) (sub_pos.2 l)]
  rw [←sum_filter_add_sum_filter_not univ fun i : Fin 24 => i.val<12,two_mul]
  --> ⊢ (∑ x with ↑x < 12, ∫ (r : XR), AA f w x r ^ 2) + ∑ x with ¬↑x < 12, ∫ (r : XR), AA f w x r ^ 2 ≤ (ip w) w + (ip w) w
  apply add_le_add <;> apply h <;> simp only [mem_filter] <;> intro i a j b <;> simp only [a.2,b.2]
lemma nz1 (i) (c : Space) : ∀ᵐ x : XX, x i-c≠0 := by simp only [sub_ne_zero]; /-> ⊢ ∀ᵐ (x : XX), x i ≠ c -/ exact Measure.ae_eval_ne (fun _ : Fin 24 => (volume : Measure Space)) i c
lemma nz2 {i j} (h : j≠i) : ∀ᵐ x : XX, x i-x j≠0 := by
  have := Measure.addHaar_submodule (volume : Measure XX) (LinearMap.ker ((LinearMap.proj i : XX →ₗ[ℝ] Space)-LinearMap.proj j)) fun e => by
    --> e : (LinearMap.proj i - LinearMap.proj j).ker = ⊤  ⊢ False
    have := Submodule.eq_top_iff'.1 e (Pi.single i (ee 0)); /-> this : Pi.single i (ee 0) ∈ (LinearMap.proj i - LinearMap.proj j).ker -/ simp [h] at this
  --> this : volume ↑(LinearMap.proj i - LinearMap.proj j).ker = 0
  exact measure_eq_zero_iff_ae_notMem.1 this
lemma Tst.h1 {f} (t : Tst f) (i) (c : Space) : ∃ a, HI (fun x => 1/‖x i-c‖^2*f x^2) a ∧ a≤4*∫ x, KE f i x :=
  t.hardy i _ (by fun_prop) (fun x s v => by simp; abel) (nz1 i c)
lemma Tst.h2 {f} (t : Tst f) {i j} (h : j≠i) : ∃ a, HI (fun x => 1/‖x i-x j‖^2*f x^2) a ∧ a≤4*∫ x, KE f i x :=
  t.hardy i _ (by fun_prop) (fun x s v => by simp [h]; abel) (nz2 h)
lemma Tst.cou {f} (t : Tst f) {r : XX → ℝ} (c : Continuous r) {a} (h : HI (fun x => 1/r x^2*f x^2) a) : Integrable fun x => 1/r x*f x^2 := by
  have := t.s.continuous
  --> this : Continuous f
  refine (h.1.add (t.i2 (continuous_const (y:=1)))).mono' (Measurable.aestronglyMeasurable (by fun_prop)) (.of_forall fun x => ?_)
  --> x : XX  ⊢ ‖1 / r x * f x ^ 2‖ ≤ ((fun x => 1 / r x ^ 2 * f x ^ 2) + fun x => 1 * f x ^ 2) x
  simp only [Pi.add_apply,←add_mul,norm_mul,norm_eq_abs,abs_sq,←one_div_pow]; gcongr; /-> ⊢ |1 / r x| ≤ (1 / r x) ^ 2 + 1 -/ nlinarith [sq_abs (1/r x),sq_nonneg (|1/r x|-1)]
lemma half {n} (f : Fin n → Fin n → ℝ) (h : ∀ i j, f i j=f j i) : ∑ i, ∑ j, f i j=2*∑ i, ∑ j ∈ Iio i, f i j+∑ i, f i i := …  -- left out, as it's much like another proof
lemma nuc : nuclei=(List.range 10).map fun A => (ZZ A,RR A) := by simp [nuclei,List.range_succ,ZZ,RR,RX,RY,RZ]; /-> ⊢ 0 = 0.0 -/ norm_num
lemma ENe : nuclearRepulsion nuclei=EN := by
  have this (A B) : √(ds (RX A) (RY A) (RZ A) (RX B) (RY B) (RZ B))=‖RR A-RR B‖ := by rw [←sqrt_sq (norm_nonneg _),←ddn]; /-> ⊢ √(ds (RX A) (RY A) (RZ A) (RX B) (RY B) (RZ B)) = √(dd (RR A) (RR B)) -/ rfl
  simp [nuc,EN,this,List.range_succ,nuclearRepulsion,sum_range_succ]; ring
lemma ene {f} (h : (molecule 24 12 nuclei).IsState f) : Tst f ∧ HI (fun x => f x^2) 1 ∧ ∃ (a : Fin 24 → Fin 24 → ℝ) (b : Fin 24 → ℕ → ℝ),
    (∀ i, ∀ j ∈ Iio i, HI (fun x => 1/‖x i-x j‖*f x^2) (a i j)) ∧ (∀ i A, HI (fun x => 1/‖x i-RR A‖*f x^2) (b i A)) ∧
    (molecule 24 12 nuclei).energy f=1/2*(∑ i, ∫ x, KE f i x)+∑ i, ∑ j ∈ Iio i, a i j-∑ i, ∑ A ∈ range 10, ZZ A*b i A+EN*1 := by
  have t : Tst f := ⟨h.1,h.2.1⟩
  have N : HI (fun x => f x^2) 1 := ⟨by simpa using t.i2 (continuous_const (y:=1)),h.2.2.2⟩
  have a (i j : Fin 24) (m : j ∈ Iio i) := hi (t.cou (r:=fun x => ‖x i-x j‖) (by fun_prop) (t.h2 (mem_Iio.1 m).ne).choose_spec.1)
  --> a : ∀ (i j : Fin 24), j ∈ Iio i → HI (fun x => 1 / ‖x i - x j‖ * f x ^ 2) (∫ (x : XX), 1 / ‖x i - x j‖ * f x ^ 2)
  have b (i A) := hi (t.cou (r:=fun x => ‖x i-RR A‖) (by fun_prop) (t.h1 i (RR A)).choose_spec.1)
  --> b : ∀ (i : Fin 24) (A : ℕ), HI (fun x => 1 / ‖x i - RR A‖ * f x ^ 2) (∫ (x : XX), 1 / ‖x i - RR A‖ * f x ^ 2)
  refine ⟨t,N,_,_,a,b,((((((HI.sum univ fun i => hi (t.ke i)).mul (1/2)).add (HI.sum univ fun i => HI.sum' _ (a i))).sub (HI.sum univ fun i => HI.sum (range 10) fun A => (b i A).mul (ZZ A))).add (N.mul EN)).of fun x => ?_).2⟩
  --> x : XX
  --> ⊢ kinetic (molecule 24 12 nuclei).mass f x + (molecule 24 12 nuclei).potential x * f x ^ 2 = 1 / 2 * ∑ i, KE f i x + ∑ i, ∑ i_1 < i, 1 / ‖x i - x i_1‖ * f x ^ 2 - ∑ i, ∑ i_1 ∈ range 10, ZZ i_1 * (1 / ‖x i - RR i_1‖ * f x ^ 2) + EN * f x ^ 2
  have e (g : ℝ × Space → ℝ) : (nuclei.map g).sum=∑ A ∈ range 10, g (ZZ A,RR A) := by rw [nuc]; /-> ⊢ (List.map g (List.map (fun A => (ZZ A, RR A)) (List.range 10))).sum = ∑ A ∈ range 10, g (ZZ A, RR A) -/ rfl
  simp only [molecule,ENe,coulomb,e,kinetic,KE,pd,←mul_assoc,mul_one_div,←sum_mul,←sum_div,sum_sub_distrib,ee]; /-> ⊢ (∑ i, ∑ i_1, (fderiv ℝ f x) (Pi.single i (EuclideanSpace.single i_1 1)) ^ 2) / (2 * 1) + (∑ x_1, ∑ j < x_1, 1 / ‖x x_1 - x j‖ - ∑ x_1, ∑ x_2 ∈ range 10, ZZ x_2 / ‖x x_1 - RR x_2‖ + EN) * f x ^ 2 = 1 / 2 * ∑ i, ∑ k, (fderiv ℝ f x) (Pi.single i (EuclideanSpace.single k 1)) ^ 2 + (∑ i, ∑ i_1 < i, 1 / ‖x i - x i_1‖) * f x ^ 2 - (∑ i, ∑ i_1 ∈ range 10, ZZ i_1 / ‖x i - RR i_1‖) * f x ^ 2 + EN * f x ^ 2 -/ ring
lemma ons {ι κ : Type} (L : Finset κ) (o s : κ → ℝ) (hs : ∀ l, 0 < s l) (ho : ∀ p, 0≤∑ l ∈ L, o l*exp (-s l*Y p))
    (S : Finset ι) (c t : ι → ℝ) (ht : ∀ a, 0≤t a) (z : ι → Space) (q : Fin 24 → ℝ) (x : XX) :
    ∑ i, (∑ a ∈ S, q i*c a*∑ l ∈ L, o l*NN (t a+s l) (dd (x i) (z a))-q i*q i*(∑ l ∈ L, o l*NN (s l) 0)/2)
    -(∑ a ∈ S, ∑ b ∈ S, c a*c b*∑ l ∈ L, o l*NN (t a+t b+s l) (dd (z a) (z b)))/2≤∑ i, ∑ j ∈ Iio i, q i*q j*∑ l ∈ L, o l*NN (s l) (dd (x i) (x j)) := by
  have p (S : Finset (Fin 24 ⊕ ι)) (c t : _ → ℝ) (z : _ → Space) (ht : ∀ a, 0≤t a) : 0≤∑ a ∈ S, ∑ b ∈ S, c a*c b*∑ l ∈ L, o l*NN (t a+t b+s l) (dd (z a) (z b)) := by
    refine (HI.sum S fun a => HI.sum S fun b => (HI.sum L fun l => (M0 (by linarith [ht a,ht b,hs l]) (z a) (z b)).mul (o l)).mul (c a*c b)).pos fun p => ?_
    --> p : Space
    --> ⊢ 0 ≤ ∑ i ∈ S, ∑ i_1 ∈ S, c i * c i_1 * ∑ i_2 ∈ L, o i_2 * (rexp (-(t i + t i_1 + s i_2) * Y p) * cs (z i) (z i_1) p)
    refine (mul_nonneg (ho p) (real_inner_self_nonneg (x:=∑ a ∈ S, (c a*exp (-t a*Y p)) • ch (z a) p))).trans_eq ?_
    --> ⊢ (∑ l ∈ L, o l * rexp (-s l * Y p)) * ⟪∑ a ∈ S, (c a * rexp (-t a * Y p)) • ch (z a) p, ∑ a ∈ S, (c a * rexp (-t a * Y p)) • ch (z a) p⟫ = …
    rw [sum_inner,mul_sum]; sc1; rw [inner_sum,mul_sum]; sc1
    --> x✝³ : Fin 24 ⊕ ι;  x✝² : x✝³ ∈ S;  x✝¹ : Fin 24 ⊕ ι;  x✝ : x✝¹ ∈ S
    --> ⊢ (∑ l ∈ L, o l * rexp (-s l * Y p)) * ⟪(c x✝³ * rexp (-t x✝³ * Y p)) • ch (z x✝³) p, (c x✝¹ * rexp (-t x✝¹ * Y p)) • ch (z x✝¹) p⟫ = c x✝³ * c x✝¹ * ∑ i ∈ L, o i * (rexp (-(t x✝³ + t x✝¹ + s i) * Y p) * cs (z x✝³) (z x✝¹) p)
    simp only [real_inner_smul_left,real_inner_smul_right,cs,neg_add,add_mul,exp_add,mul_sum,sum_mul]; /-> ⊢ ∑ i ∈ L, o i * rexp (-s i * Y p) * (c x✝¹ * rexp (-t x✝¹ * Y p) * (c x✝³ * rexp (-t x✝³ * Y p) * ⟪ch (z x✝³) p, ch (z x✝¹) p⟫)) = ∑ i ∈ L, c x✝³ * c x✝¹ * (o i * (rexp (-t x✝³ * Y p) * rexp (-t x✝¹ * Y p) * rexp (-s i * Y p) * ⟪ch (z x✝³) p, ch (z x✝¹) p⟫)) -/ scr
  have h := p (univ.disjSum S) (Sum.elim q fun a => -c a) (Sum.elim (fun _ => 0) t) (Sum.elim x z) (by simp [ht])
  --> h : 0 ≤ ∑ a ∈ univ.disjSum S, ∑ b ∈ univ.disjSum S, Sum.elim q (fun a => -c a) a * Sum.elim q (fun a => -c a) b * ∑ l ∈ L, o l * NN (Sum.elim (fun x => 0) t a + Sum.elim (fun x => 0) t b + s l) (dd (Sum.elim x z a) (Sum.elim x z b))
  simp only [sum_disjSum,Sum.elim_inl,Sum.elim_inr,sum_add_distrib,zero_add,add_zero,mul_neg,neg_mul,neg_neg,sum_neg_distrib] at h
  --> h : 0 ≤ ∑ x_1, ∑ x_2, q x_1 * q x_2 * ∑ x_3 ∈ L, o x_3 * NN (s x_3) (dd (x x_1) (x x_2)) + -∑ x_1 ∈ S, ∑ x_2, c x_1 * q x_2 * ∑ x_3 ∈ L, o x_3 * NN (t x_1 + s x_3) (dd (z x_1) (x x_2)) + -(∑ x_1, ∑ x_2 ∈ S, q x_1 * c x_2 * ∑ x_3 ∈ L, o x_3 * NN (t x_2 + s x_3) (dd (x x_1) (z x_2)) + -∑ x ∈ S, ∑ x_1 ∈ S, c x * c x_1 * ∑ l ∈ L, o l * NN (t x + t x_1 + s l) (dd (z x) (z x_1)))
  rw [half _ fun i j => by rw [ddc,mul_comm (q i)],sum_comm (s:=S) (t:=univ)] at h
  --> h : 0 ≤ 2 * ∑ i, ∑ j < i, q i * q j * ∑ x_1 ∈ L, o x_1 * NN (s x_1) (dd (x i) (x j)) + ∑ i, q i * q i * ∑ x_1 ∈ L, o x_1 * NN (s x_1) (dd (x i) (x i)) + -∑ y, ∑ x_1 ∈ S, c x_1 * q y * ∑ x_2 ∈ L, o x_2 * NN (t x_1 + s x_2) (dd (z x_1) (x y)) + …
  simp only [dd0,ddc (z _) (x _),mul_comm (c _) (q _)] at h
  --> h : 0 ≤ … + ∑ x, q x * q x * ∑ x ∈ L, o x * NN (s x) 0 + -… + -(∑ x_1, ∑ x_2 ∈ S, q x_1 * c x_2 * ∑ x_3 ∈ L, o x_3 * NN (t x_2 + s x_3) (dd (x x_1) (z x_2)) + …)
  simp only [sum_sub_distrib,←sum_div]; /-> ⊢ ∑ x_1, ∑ a ∈ S, q x_1 * c a * ∑ l ∈ L, o l * NN (t a + s l) (dd (x x_1) (z a)) - (∑ i, q i * q i * ∑ l ∈ L, o l * NN (s l) 0) / 2 - … ≤ … -/ linarith
lemma lamb (F : Facts) (b) (hb : b<nB) (m : Space) : ∑ A ∈ range 3, exp (-(2*|gam b|)*‖m-RR A‖^2)≤lam b := by
  have d (A B) (h : (2.89:ℝ)^2≤dd (RR A) (RR B)) : 2.89≤‖m-RR A‖+‖m-RR B‖ := by
    rw [ddn] at h; have := dist_triangle_left (RR A) (RR B) m; simp only [dist_eq_norm] at this
    --> h : 2.89 ^ 2 ≤ ‖RR A - RR B‖ ^ 2;  this : ‖RR A - RR B‖ ≤ ‖m - RR A‖ + ‖m - RR B‖
    exact (le_of_sq_le_sq h (norm_nonneg _)).trans this
  have k (u v w : ℝ) (p : 0≤u) (a : u≤v) (c : u≤w) (e : 2.89≤u+v) (f : 2.89≤u+w) : exp (-(2*|gam b|)*u^2)+exp (-(2*|gam b|)*v^2)+exp (-(2*|gam b|)*w^2)≤lam b := by
    have l := Nat.floor_le (a:=min u 1.445*10000) (by positivity)
    --> l : ↑⌊min u 1.445 * 10000⌋₊ ≤ min u 1.445 * 10000
    have r := Nat.lt_floor_add_one (min u 1.445*10000)
    --> r : min u 1.445 * 10000 < ↑⌊min u 1.445 * 10000⌋₊ + 1
    generalize ⌊min u 1.445*10000⌋₊=k at *
    --> k : ℕ;  l : ↑k ≤ min u 1.445 * 10000;  r : min u 1.445 * 10000 < ↑k + 1
    have mo (x y : ℝ) (h : 0≤x ∧ x≤y) : exp (-(2*|gam b|)*y^2)≤exp (-(2*|gam b|)*x^2) := by obtain ⟨_,_⟩ := h; simp only [neg_mul]; /-> left✝ : 0 ≤ x;  right✝ : x ≤ y  ⊢ rexp (-(2 * |gam b| * y ^ 2)) ≤ rexp (-(2 * |gam b| * x ^ 2)) -/ gcongr
    have h0 := F.lm b hb k (by rify; /-> ⊢ ↑k < 14451 -/ linarith [min_le_right u 1.445])
    --> h0 : rexp (-(2 * |gam b|) * (↑k / 10000) ^ 2) + 2 * rexp (-(2 * |gam b|) * (2.89 - (↑k + 1) / 10000) ^ 2) ≤ lam b
    have h1 := mo (k/10000) u ⟨by positivity,by linarith [min_le_left u 1.445]⟩
    --> h1 : rexp (-(2 * |gam b|) * u ^ 2) ≤ rexp (-(2 * |gam b|) * (↑k / 10000) ^ 2)
    have h2 (v) (a : u≤v) (e : 2.89≤u+v) := mo (2.89-(k+1)/10000) v (by rcases min_cases u 1.445 with ⟨_,_⟩|⟨_,_⟩ <;> constructor <;> linarith)
    --> h2 : ∀ (v : ℝ), u ≤ v → 2.89 ≤ u + v → rexp (-(2 * |gam b|) * v ^ 2) ≤ rexp (-(2 * |gam b|) * (2.89 - (↑k + 1) / 10000) ^ 2)
    linarith [h2 v a e,h2 w c f]
  have a := d 0 1 (by simp [dd,ds,RR,RX,RY,RZ]; /-> ⊢ 2.89 ^ 2 ≤ (0.369 + 1.098) ^ 2 + (-2.591 + 98e-3) ^ 2 -/ norm_num)
  --> a : 2.89 ≤ ‖m - RR 0‖ + ‖m - RR 1‖
  have c := d 0 2 (by simp [dd,ds,RR,RX,RY,RZ]; /-> ⊢ 2.89 ^ 2 ≤ (0.369 - 0.359) ^ 2 + (-2.591 - 2.408) ^ 2 -/ norm_num)
  --> c : 2.89 ≤ ‖m - RR 0‖ + ‖m - RR 2‖
  have e := d 1 2 (by simp [dd,ds,RR,RX,RY,RZ]; /-> ⊢ 2.89 ^ 2 ≤ (-1.098 - 0.359) ^ 2 + (-98e-3 - 2.408) ^ 2 -/ norm_num)
  --> e : 2.89 ≤ ‖m - RR 1‖ + ‖m - RR 2‖
  have k (A B C) := k ‖m-RR A‖ ‖m-RR B‖ ‖m-RR C‖ (norm_nonneg _)
  --> k : ∀ (A B C : ℕ), ‖m - RR A‖ ≤ ‖m - RR B‖ → ‖m - RR A‖ ≤ ‖m - RR C‖ → 2.89 ≤ ‖m - RR A‖ + ‖m - RR B‖ → 2.89 ≤ ‖m - RR A‖ + ‖m - RR C‖ → rexp (-(2 * |gam b|) * ‖m - RR A‖ ^ 2) + rexp (-(2 * |gam b|) * ‖m - RR B‖ ^ 2) + rexp (-(2 * |gam b|) * ‖m - RR C‖ ^ 2) ≤ lam b
  simp only [sum_range_succ,sum_range_zero]
  --> ⊢ 0 + rexp (-(2 * |gam b|) * ‖m - RR 0‖ ^ 2) + rexp (-(2 * |gam b|) * ‖m - RR 1‖ ^ 2) + rexp (-(2 * |gam b|) * ‖m - RR 2‖ ^ 2) ≤ lam b
  obtain ⟨A,l,h⟩ := exists_min_image (range 3) (fun A => ‖m-RR A‖) (by simp)
  --> A : ℕ;  l : A ∈ range 3;  h : ∀ x' ∈ range 3, ‖m - RR A‖ ≤ ‖m - RR x'‖
  rw [mem_range] at l; interval_cases A
  --> l : 0 < 3;  h : ∀ x' ∈ range 3, ‖m - RR 0‖ ≤ ‖m - RR x'‖
  · linarith [k 0 1 2 (h _ (by simp)) (h _ (by simp)) a c]
  --> l : 1 < 3;  h : ∀ x' ∈ range 3, ‖m - RR 1‖ ≤ ‖m - RR x'‖
  · linarith [k 1 0 2 (h _ (by simp)) (h _ (by simp)) (by linarith) e]
  --> l : 2 < 3;  h : ∀ x' ∈ range 3, ‖m - RR 2‖ ≤ ‖m - RR x'‖
  · linarith [k 2 0 1 (h _ (by simp)) (h _ (by simp)) (by linarith) (by linarith)]
def fq (b A x) := exp (-|gam b| *dd x (RR A))
lemma kerb (F : Facts) (x y : Space) (n : x-y≠0) : ∑ l ∈ range 30, om l*NN (sw l) (dd x y)+∑ p ∈ range nB ×ˢ range 3, |ol p.1| *(fq p.1 p.2 x*fq p.1 p.2 y*NN (ls p.1) (dd x y))≤1/‖x-y‖+e0 := by
  obtain ⟨k,h⟩ := cell (norm_nonneg (x-y))
  --> k : ℕ;  h : Cell k ‖x - y‖
  have a := (F.ker k h.1).trans (add_le_add (add_le_add (add_le_add le_rfl (h.i (norm_pos_iff.2 n))) (sum_le_sum fun l _ => h.z _ (s:=sw l) (exp_pos _))) (sum_le_sum fun b _ => h.n _ (s:=ls b) (exp_pos _) (by positivity)))
  --> a : 0 ≤ e0 + 1 / ‖x - y‖ + ∑ i ∈ range 30, -om i * NN (sw i) (‖x - y‖ ^ 2) + ∑ i ∈ range nB, -|ol i| * lam i * NN (ls i) (‖x - y‖ ^ 2) * rexp (-(|gam i| / 2) * ‖x - y‖ ^ 2)
  have b : ∑ p ∈ range nB ×ˢ range 3, |ol p.1| *(fq p.1 p.2 x*fq p.1 p.2 y*NN (ls p.1) (dd x y))≤∑ b ∈ range nB, |ol b| *lam b*NN (ls b) (dd x y)*exp (-(|gam b|/2*dd x y)) := by
    rw [sum_product]; refine sum_le_sum fun b m => ?_
    --> b : ℕ;  m : b ∈ range nB
    --> ⊢ ∑ y_1 ∈ range 3, |ol (b, y_1).1| * (fq (b, y_1).1 (b, y_1).2 x * fq (b, y_1).1 (b, y_1).2 y * NN (ls (b, y_1).1) (dd x y)) ≤ …
    have e (A) : fq b A x*fq b A y=exp (-(2*|gam b|)*‖(1/2:ℝ) • (x+y)-RR A‖^2)*exp (-(|gam b|/2*dd x y)) := by
      simp only [fq,←exp_add,←ddn]; congr 1; simp [dd,ds]; ring
    simp only [e,←mul_sum,←sum_mul]
    --> ⊢ |ol b| * ((∑ i ∈ range 3, rexp (-(2 * |gam b|) * ‖(1 / 2) • (x + y) - RR i‖ ^ 2)) * rexp (-(|gam b| / 2 * dd x y)) * NN (ls b) (dd x y)) ≤ …
    have := NNp (s:=ls b) (exp_pos _) (dd x y)
    --> this : 0 < NN (ls b) (dd x y)
    grw [lamb F b (mem_range.1 m)]; apply le_of_eq; /-> ⊢ |ol b| * (lam b * rexp (-(|gam b| / 2 * dd x y)) * NN (ls b) (dd x y)) = … -/ ring
  simp only [←ddn,neg_mul,sum_neg_distrib] at a; /-> a : 0 ≤ e0 + 1 / ‖x - y‖ + -∑ x_1 ∈ range 30, om x_1 * NN (sw x_1) (dd x y) + -∑ x_1 ∈ range nB, |ol x_1| * lam x_1 * NN (ls x_1) (dd x y) * rexp (-(|gam x_1| / 2 * dd x y)) -/ linarith
def Ug (A x) := ∑ j ∈ range 6, cg A j*∑ l ∈ range 30, om l*NN (tg j+sw l) (dd x (RR A))
def Ul (b A x) := |ol b| *(∑ j ∈ range 3, fq b A x*lc b A j*NN (tl j+ls b) (dd x (RR A))-fq b A x*fq b A x*NN (ls b) 0/2)
lemma potb (F : Facts) (x : Space) (n : ∀ A, x-RR A≠0) : ∑ A ∈ range 10, (ZZ A/‖x-RR A‖-eta A*(1/‖x-RR A‖^2))≤∑ A ∈ range 10, c0 A+VV x+∑ A ∈ range 10, Ug A x+∑ p ∈ range nB ×ˢ range 3, Ul p.1 p.2 x := by
  trans ∑ A ∈ range 10, (c0 A+(∑ m ∈ range nV, if vA m=A then vc m*G (Vg m) x else 0)+Ug A x+if A<3 then ∑ b ∈ range nB, Ul b A x else 0)
  --> ⊢ … ≤ ∑ A ∈ range 10, ((c0 A + ∑ m ∈ range nV, if vA m = A then vc m * (G (Vg m)) x else 0) + Ug A x + if A < 3 then ∑ b ∈ range nB, Ul b A x else 0)
  · refine sum_le_sum fun A m => ?_
    --> A : ℕ;  m : A ∈ range 10  ⊢ ZZ A / ‖x - RR A‖ - eta A * (1 / ‖x - RR A‖ ^ 2) ≤ … + …
    rw [mem_range] at m
    --> m : A < 10
    obtain ⟨k,h⟩ := cell (norm_nonneg (x-RR A))
    --> k : ℕ;  h : Cell k ‖x - RR A‖
    refine (h.c (norm_pos_iff.2 (n A)) (F.et A m)).trans ((F.pot k h.1 A m).trans (add_le_add (add_le_add (add_le_add le_rfl (sum_le_sum fun j _ => ?_)) ?_) ?_))
    --> j : ℕ;  x✝ : j ∈ range nV
    --> ⊢ (if vA j = A then lN (vc j) (Vs j) 0 k else 0) ≤ if vA j = A then vc j * (G (Vg j)) x else 0
    · split_ifs with e
      --> e : vA j = A  ⊢ lN (vc j) (Vs j) 0 k ≤ vc j * (G (Vg j)) x
      · subst e; rw [Ge,ddn]; /-> m : vA j < 10;  h : Cell k ‖x - RR (vA j)‖  ⊢ lN (vc j) (Vs j) 0 k ≤ vc j * NN (Vg j).s (‖x - (Vg j).c‖ ^ 2) -/ exact h.z _ (Vg j).p
      --> e : ¬vA j = A  ⊢ 0 ≤ 0
      · rfl
    --> ⊢ ∑ j ∈ range 6, ∑ l ∈ range 30, lN (cg A j * om l) (sw l + tg j) 0 k ≤ Ug A x
    · simp only [Ug,mul_sum,←mul_assoc,ddn,add_comm (tg _)]
      --> ⊢ … ≤ ∑ x_1 ∈ range 6, ∑ x_2 ∈ range 30, cg A x_1 * om x_2 * NN (sw x_2 + tg x_1) (‖x - RR A‖ ^ 2)
      exact sum_le_sum fun _ _ => sum_le_sum fun _ _ => h.z _ (add_pos (exp_pos _) (exp_pos _))
    --> ⊢ (if A < 3 then ∑ b ∈ range nB, (∑ j ∈ range 3, lN (|ol b| * lc b A j) (ls b + tl j) |gam b| k + lo (-|ol b| * NN (ls b) 0 / 2) (2 * |gam b|) k) else 0) ≤ …
    · split_ifs; swap; /-> h✝ : ¬A < 3  ⊢ 0 ≤ 0 -/ rfl
      --> h✝ : A < 3  ⊢ … ≤ ∑ b ∈ range nB, Ul b A x
      refine sum_le_sum fun b _ => (add_le_add (sum_le_sum fun j _ => h.n _ (s:=ls b+tl j) (add_pos (exp_pos _) (exp_pos _)) (abs_nonneg _)) (h.l _ (by positivity))).trans_eq ?_
      --> b : ℕ;  x✝ : b ∈ range nB
      --> ⊢ ∑ i ∈ range 3, |ol b| * lc b A i * NN (ls b + tl i) (‖x - RR A‖ ^ 2) * rexp (-|gam b| * ‖x - RR A‖ ^ 2) + -|ol b| * NN (ls b) 0 / 2 * rexp (-(2 * |gam b|) * ‖x - RR A‖ ^ 2) = Ul b A x
      rw [Ul,mul_sub,sub_eq_add_neg (_*_),mul_sum]; simp only [fq,ddn,←exp_add,add_comm (tl _)]; congr 1
      --> ⊢ … = ∑ x_1 ∈ range 3, |ol b| * (rexp (-|gam b| * ‖x - RR A‖ ^ 2) * lc b A x_1 * NN (ls b + tl x_1) (‖x - RR A‖ ^ 2))
      · scr
      --> ⊢ … = -(|ol b| * (rexp (-|gam b| * ‖x - RR A‖ ^ 2 + -|gam b| * ‖x - RR A‖ ^ 2) * NN (ls b) 0 / 2))
      · ring_nf
  --> ⊢ ∑ A ∈ range 10, ((c0 A + ∑ m ∈ range nV, if vA m = A then vc m * (G (Vg m)) x else 0) + Ug A x + if A < 3 then ∑ b ∈ range nB, Ul b A x else 0) ≤ …
  · apply le_of_eq; simp only [sum_add_distrib]; congr 1
    --> ⊢ (∑ x ∈ range 10, c0 x + ∑ x_1 ∈ range 10, ∑ m ∈ range nV, if vA m = x_1 then vc m * (G (Vg m)) x else 0) + ∑ x_1 ∈ range 10, Ug x_1 x = ∑ x ∈ range 10, c0 x + VV x + ∑ x_1 ∈ range 10, Ug x_1 x
    · congr 2; rw [sum_comm,VV,mixe]; /-> ⊢ (∑ y ∈ range nV, ∑ x_1 ∈ range 10, if vA y = x_1 then vc y * (G (Vg y)) x else 0) = ∑ a ∈ range nV, vc a * (G (Vg a)) x -/ exact sum_congr rfl fun m h => by simp [F.va m (mem_range.1 h)]
    --> ⊢ (∑ x_1 ∈ range 10, if x_1 < 3 then ∑ b ∈ range nB, Ul b x_1 x else 0) = …
    · rw [sum_product_right]; /-> ⊢ … = ∑ y ∈ range 3, ∑ x_1 ∈ range nB, Ul (x_1, y).1 (x_1, y).2 x -/ simp [sum_range_succ]
lemma pairs (c : ℝ) : ∑ i : Fin 24, ∑ j ∈ Iio i, c=276*c := by simp only [sum_const,Fin.card_Iio,←sum_smul]; rw [show ∑ i : Fin 24, i.val=276 by decide]; /-> ⊢ 276 • c = 276 * c -/ simp
lemma point (F : Facts) (x : XX) (n : ∀ i A, x i-RR A≠0) (m : ∀ i j, j≠i → x i-x j≠0) :
    ∑ i, ∑ A ∈ range 10, (ZZ A/‖x i-RR A‖-eta A*(1/‖x i-RR A‖^2))≤∑ i, ∑ j ∈ Iio i, 1/‖x i-x j‖+∑ i, VV (x i)+(CC+24*∑ A ∈ range 10, c0 A) := by
  have a := ons (range 30) om sw (fun _ => exp_pos _) (fun p => by
    --> p : Space  ⊢ 0 ≤ ∑ l ∈ range 30, om l * rexp (-sw l * Y p)
    obtain ⟨k,h⟩ := cell (r:=π*‖p‖) (by positivity)
    --> k : ℕ;  h : Cell k (π * ‖p‖)
    have a := (F.kpd k h.1).trans (add_le_add le_rfl (sum_le_sum fun l m => h.l _ (sub_nonneg.2 (F.sws l (mem_range.1 m)))))
    --> a : 0 ≤ om 0 + ∑ i ∈ range 29, om (i + 1) * rexp (-(sw (i + 1) - sw 0) * (π * ‖p‖) ^ 2)
    refine (mul_nonneg a (exp_pos (-sw 0*Y p)).le).trans_eq ?_
    --> ⊢ (om 0 + ∑ i ∈ range 29, om (i + 1) * rexp (-(sw (i + 1) - sw 0) * (π * ‖p‖) ^ 2)) * rexp (-sw 0 * Y p) = …
    rw [sum_range_succ' _ 29,add_mul,add_comm,sum_mul]; congr 1; sc1; rw [mul_assoc,←exp_add,Y]; congr 2; /-> x✝ : x✝¹ ∈ range 29  ⊢ -(sw (x✝¹ + 1) - sw 0) * (π * ‖p‖) ^ 2 + -sw 0 * (π * ‖p‖) ^ 2 = -sw (x✝¹ + 1) * (π * ‖p‖) ^ 2 -/ ring)
    (range 10 ×ˢ range 6) (fun p => cg p.1 p.2) (fun p => tg p.2) (fun _ => (exp_pos _).le) (fun p => RR p.1) (fun _ => 1) x
  --> a : ∑ i, (∑ a ∈ range 10 ×ˢ range 6, 1 * cg a.1 a.2 * ∑ l ∈ range 30, om l * NN (tg a.2 + sw l) (dd (x i) (RR a.1)) - (1 * 1 * ∑ l ∈ range 30, om l * NN (sw l) 0) / 2) - (∑ a ∈ range 10 ×ˢ range 6, ∑ b ∈ range 10 ×ˢ range 6, cg a.1 a.2 * cg b.1 b.2 * ∑ l ∈ range 30, om l * NN (tg a.2 + tg b.2 + sw l) (dd (RR a.1) (RR b.1))) / 2 ≤ ∑ i, ∑ j < i, 1 * 1 * ∑ l ∈ range 30, om l * NN (sw l) (dd (x i) (x j))
  simp only [one_mul,sum_product] at a
  change ∑ i, (∑ A ∈ range 10, Ug A (x i)-_)-DG/2≤_ at a
  --> a : ∑ i, (∑ A ∈ range 10, Ug A (x i) - (∑ l ∈ range 30, om l * NN (sw l) 0) / 2) - DG / 2 ≤ ∑ x_1, ∑ x_2 < x_1, ∑ l ∈ range 30, om l * NN (sw l) (dd (x x_1) (x x_2))
  have b (b A) : ∑ i, Ul b A (x i)-|ol b| *DB b A/2≤∑ i, ∑ j ∈ Iio i, |ol b| *(fq b A (x i)*fq b A (x j)*NN (ls b) (dd (x i) (x j))) := by
    have := ons {()} (fun _ => 1) (fun _ => ls b) (fun _ => exp_pos _) (fun p => by positivity) (range 3) (lc b A) tl (fun _ => (exp_pos _).le) (fun _ => RR A) (fun i => fq b A (x i)) x
    --> this : ∑ i, (∑ a ∈ range 3, fq b A (x i) * lc b A a * ∑ l ∈ {()}, 1 * NN (tl a + ls b) (dd (x i) (RR A)) - (fq b A (x i) * fq b A (x i) * ∑ l ∈ {()}, 1 * NN (ls b) 0) / 2) - (∑ a ∈ range 3, ∑ b_1 ∈ range 3, lc b A a * lc b A b_1 * ∑ l ∈ {()}, 1 * NN (tl a + tl b_1 + ls b) (dd (RR A) (RR A))) / 2 ≤ ∑ i, ∑ j < i, fq b A (x i) * fq b A (x j) * ∑ l ∈ {()}, 1 * NN (ls b) (dd (x i) (x j))
    simp only [sum_singleton,one_mul,dd0] at this
    --> this : ∑ x_1, (∑ x_2 ∈ range 3, fq b A (x x_1) * lc b A x_2 * NN (tl x_2 + ls b) (dd (x x_1) (RR A)) - fq b A (x x_1) * fq b A (x x_1) * NN (ls b) 0 / 2) - (∑ x ∈ range 3, ∑ x_1 ∈ range 3, lc b A x * lc b A x_1 * NN (tl x + tl x_1 + ls b) 0) / 2 ≤ ∑ x_1, ∑ x_2 < x_1, fq b A (x x_1) * fq b A (x x_2) * NN (ls b) (dd (x x_1) (x x_2))
    simp only [Ul,←mul_sum,DB]; /-> ⊢ |ol b| * ∑ i, (∑ j ∈ range 3, fq b A (x i) * lc b A j * NN (tl j + ls b) (dd (x i) (RR A)) - fq b A (x i) * fq b A (x i) * NN (ls b) 0 / 2) - (|ol b| * ∑ i ∈ range 3, ∑ j ∈ range 3, lc b A i * lc b A j * NN (tl i + tl j + ls b) 0) / 2 ≤ |ol b| * ∑ i, ∑ i_1 < i, fq b A (x i) * fq b A (x i_1) * NN (ls b) (dd (x i) (x i_1)) -/ linarith only [mul_le_mul_of_nonneg_left this (abs_nonneg (ol b))]
  have c := sum_le_sum (s:=range nB ×ˢ range 3) fun p _ => b p.1 p.2
  --> c : ∑ i ∈ range nB ×ˢ range 3, (∑ i_1, Ul i.1 i.2 (x i_1) - |ol i.1| * DB i.1 i.2 / 2) ≤ ∑ i ∈ range nB ×ˢ range 3, ∑ i_1, ∑ j < i_1, |ol i.1| * (fq i.1 i.2 (x i_1) * fq i.1 i.2 (x j) * NN (ls i.1) (dd (x i_1) (x j)))
  simp only [sum_sub_distrib,sum_comm (s:=range nB ×ˢ range 3)] at c
  --> c : ∑ y, ∑ x_1 ∈ range nB ×ˢ range 3, Ul x_1.1 x_1.2 (x y) - ∑ x ∈ range nB ×ˢ range 3, |ol x.1| * DB x.1 x.2 / 2 ≤ ∑ x_1, ∑ y < x_1, ∑ x_2 ∈ range nB ×ˢ range 3, |ol x_2.1| * (fq x_2.1 x_2.2 (x x_1) * fq x_2.1 x_2.2 (x y) * NN (ls x_2.1) (dd (x x_1) (x y)))
  rw [sum_product _ _ fun p => |ol p.1| *DB p.1 p.2/2] at c
  --> c : … - ∑ x ∈ range nB, ∑ y ∈ range 3, |ol (x, y).1| * DB (x, y).1 (x, y).2 / 2 ≤ …
  have d := sum_le_sum (s:=univ) fun i _ => sum_le_sum (s:=Iio i) fun j h => kerb F _ _ (m i j (mem_Iio.1 h).ne)
  --> d : ∑ i, ∑ i_1 < i, (∑ l ∈ range 30, om l * NN (sw l) (dd (x i) (x i_1)) + ∑ p ∈ range nB ×ˢ range 3, |ol p.1| * (fq p.1 p.2 (x i) * fq p.1 p.2 (x i_1) * NN (ls p.1) (dd (x i) (x i_1)))) ≤ ∑ i, ∑ i_1 < i, (1 / ‖x i - x i_1‖ + e0)
  simp only [sum_add_distrib,pairs] at d
  --> d : ∑ x_1, ∑ x_2 < x_1, ∑ l ∈ range 30, om l * NN (sw l) (dd (x x_1) (x x_2)) + ∑ x_1, ∑ x_2 < x_1, ∑ p ∈ range nB ×ˢ range 3, |ol p.1| * (fq p.1 p.2 (x x_1) * fq p.1 p.2 (x x_2) * NN (ls p.1) (dd (x x_1) (x x_2))) ≤ ∑ x_1, ∑ x_2 < x_1, 1 / ‖x x_1 - x x_2‖ + 276 * e0
  refine (sum_le_sum fun i _ => potb F _ (n i)).trans ?_
  --> ⊢ ∑ i, (∑ A ∈ range 10, c0 A + VV (x i) + ∑ A ∈ range 10, Ug A (x i) + ∑ p ∈ range nB ×ˢ range 3, Ul p.1 p.2 (x i)) ≤ …
  simp only [sum_add_distrib,sum_sub_distrib,sum_const,card_univ,Fintype.card_fin,nsmul_eq_mul,Nat.cast_ofNat,CC] at a c ⊢
  --> a : ∑ x_1, ∑ A ∈ range 10, Ug A (x x_1) - 24 * (… / 2) - DG / 2 ≤ …
  --> c : … - ∑ x ∈ range nB, ∑ x_1 ∈ range 3, |ol x| * DB x x_1 / 2 ≤ …
  --> ⊢ 24 * ∑ A ∈ range 10, c0 A + ∑ x_1, VV (x x_1) + ∑ x_1, ∑ A ∈ range 10, Ug A (x x_1) + ∑ x_1, ∑ p ∈ range nB ×ˢ range 3, Ul p.1 p.2 (x x_1) ≤ ∑ i, ∑ j < i, 1 / ‖x i - x j‖ + ∑ x_1, VV (x x_1) + (DG / 2 + 12 * ∑ l ∈ range 30, om l * NN (sw l) 0 + ∑ b ∈ range nB, ∑ A ∈ range 3, |ol b| * DB b A / 2 + 276 * e0 + 24 * ∑ A ∈ range 10, c0 A)
  linarith only [a,c,d]
lemma lower (F : Facts) {f} (h : (molecule 24 12 nuclei).IsState f) : EN-CC-24*∑ A ∈ range 10, c0 A-24*kap-2*EL≤(molecule 24 12 nuclei).energy f := by
  obtain ⟨t,N,a,b,ha,hb,e⟩ := ene h
  --> t : Tst f;  N : HI (fun x => f x ^ 2) 1;  a : Fin 24 → Fin 24 → ℝ;  b : Fin 24 → ℕ → ℝ
  --> ha : ∀ (i j : Fin 24), j ∈ Iio i → HI (fun x => 1 / ‖x i - x j‖ * f x ^ 2) (a i j)
  --> hb : ∀ (i : Fin 24) (A : ℕ), HI (fun x => 1 / ‖x i - RR A‖ * f x ^ 2) (b i A)
  --> e : (molecule 24 12 nuclei).energy f = (1 / 2 * ∑ i, ∫ (x : XX), KE f i x) + ∑ i, ∑ j < i, a i j - ∑ i, ∑ A ∈ range 10, ZZ A * b i A + EN * 1
  choose H hH lH using fun i A => t.h1 i (RR A)
  --> H : Fin 24 → ℕ → ℝ;  hH : ∀ (i : Fin 24) (A : ℕ), HI (fun x => 1 / ‖x i - RR A‖ ^ 2 * f x ^ 2) (H i A)
  --> lH : ∀ (i : Fin 24) (A : ℕ), H i A ≤ 4 * ∫ (x : XX), KE f i x
  have v (i) := hi (t.i2 (w:=fun x => VV (x i)) (by fun_prop))
  --> v : ∀ (i : Fin 24), HI (fun x => VV (x i) * f x ^ 2) (∫ (x : XX), VV (x i) * f x ^ 2)
  have p := (HI.sum univ fun i => HI.sum (range 10) fun A => ((hb i A).mul (ZZ A)).sub ((hH i A).mul (eta A))).le (((HI.sum univ fun i => HI.sum' _ (ha i)).add (HI.sum univ v)).add (N.mul (CC+24*∑ A ∈ range 10, c0 A))) (by
    --> ⊢ ∀ᵐ (x : Fin 24 → Space), ∑ i, ∑ i_1 ∈ range 10, (ZZ i_1 * (1 / ‖x i - RR i_1‖ * f x ^ 2) - eta i_1 * (1 / ‖x i - RR i_1‖ ^ 2 * f x ^ 2)) ≤ ∑ i, ∑ i_1 < i, 1 / ‖x i - x i_1‖ * f x ^ 2 + ∑ i, VV (x i) * f x ^ 2 + (CC + 24 * ∑ A ∈ range 10, c0 A) * f x ^ 2
    filter_upwards [ae_all_iff.2 fun i => ae_all_iff.2 fun A => nz1 i (RR A),ae_all_iff.2 fun i => ae_all_iff.2 fun j => Filter.eventually_imp_distrib_left.2 (@nz2 i j)] with x n m
    --> x : Fin 24 → Space;  n : ∀ (i : Fin 24) (i_1 : ℕ), x i - RR i_1 ≠ 0
    --> m : ∀ (i i_1 : Fin 24), i_1 ≠ i → x i - x i_1 ≠ 0
    simp only [←mul_assoc,←sub_mul,←sum_mul,←add_mul,mul_one_div (ZZ _)]
    --> ⊢ (∑ i, ∑ i_1 ∈ range 10, (ZZ i_1 / ‖x i - RR i_1‖ - eta i_1 * (1 / ‖x i - RR i_1‖ ^ 2))) * f x ^ 2 ≤ (∑ i, ∑ i_1 < i, 1 / ‖x i - x i_1‖ + ∑ i, VV (x i) + (CC + 24 * ∑ A ∈ range 10, c0 A)) * f x ^ 2
    exact mul_le_mul_of_nonneg_right (point F x n m) (sq_nonneg _))
  --> p : ∑ i, ∑ i_1 ∈ range 10, (ZZ i_1 * b i i_1 - eta i_1 * H i i_1) ≤ (∑ i, ∑ i_1 < i, a i i_1 + ∑ i, ∫ (x : XX), VV (x i) * f x ^ 2) + (CC + 24 * ∑ A ∈ range 10, c0 A) * 1
  have q (i) := ((((((hi (t.ke i)).sl i).mul th).add ((N.sl i).mul kap)).sub ((v i).sl i)).add (HI.sum (range 12) fun k => (hi (t.aa (HH (ph k)) i).2).mul (dL k)⁻¹)).pos fun r => by
    --> i : Fin 24;  r : XR
    --> ⊢ 0 ≤ (((th * ∫ (y : Space), KE f i (ins i y r)) + kap * ∫ (y : Space), f (ins i y r) ^ 2) - ∫ (y : Space), VV (ins i y r i) * f (ins i y r) ^ 2) + ∑ i_1 ∈ range 12, (dL i_1)⁻¹ * AA f (HH (ph i_1)) i r ^ 2
    obtain ⟨g,u,d⟩ := t.slice i r
    --> g : SS;  u : ∀ (y : Space), g y = f (ins i y r)
    --> d : ∀ (k : Fin 3) (y : Space), ((DD k) g) y = pd f i k (ins i y r)
    refine (lehm F g).trans_eq ?_
    --> ⊢ (ip g) (HH g) + ∑ i ∈ range 12, (dL i)⁻¹ * (ip (HH (ph i))) g ^ 2 = …
    rw [HHe g]; simp only [map_add,map_sub,map_smul,smul_eq_mul,ipL,←(HI.sum univ fun k => ipi (DD k g) (DD k g)).2]
    --> ⊢ (th * ∫ (x : Space), ∑ i, ((DD i) g) x * ((DD i) g) x) + kap * (ip g) g - (ip g) ((ml VV) g) + … = …
    simp only [ipe,mle,KE,AA,←u,←d,ins1,sq,mul_left_comm (g _) (VV _)]
  --> q : ∀ (i : Fin 24), 0 ≤ ((th * ∫ (x : XX), KE f i x) + kap * 1 - ∫ (x : XX), VV (x i) * f x ^ 2) + ∑ i_1 ∈ range 12, (dL i_1)⁻¹ * ∫ (x : XR), AA f (HH (ph i_1)) i x ^ 2
  have q := sum_nonneg (s:=univ) fun i _ => q i
  --> q : 0 ≤ ∑ i, (… + …)
  have r := sum_le_sum (s:=range 12) fun k m => mul_le_mul_of_nonneg_left (t.pauli h.2.2.1 N (HH (ph k))) (inv_nonneg.2 (F.dl k (mem_range.1 m)).le)
  --> r : ∑ i ∈ range 12, (dL i)⁻¹ * ∑ i_1, ∫ (r : XR), AA f (HH (ph i)) i_1 r ^ 2 ≤ ∑ i ∈ range 12, (dL i)⁻¹ * (2 * (ip (HH (ph i))) (HH (ph i)))
  conv_rhs at r => simp only [mul_left_comm _ (2:ℝ),←mul_sum,←ELe]
  --> r : ∑ i ∈ range 12, (dL i)⁻¹ * ∑ i_1, ∫ (r : XR), AA f (HH (ph i)) i_1 r ^ 2 ≤ 2 * EL
  simp only [mul_sum] at r; rw [sum_comm] at r
  --> r : ∑ y, ∑ x ∈ range 12, (dL x)⁻¹ * ∫ (r : XR), AA f (HH (ph x)) y r ^ 2 ≤ 2 * EL
  have s := sum_le_sum (s:=univ) fun i _ => sum_le_sum (s:=range 10) fun A m => mul_le_mul_of_nonneg_left (lH i A) (F.et A (mem_range.1 m)).1
  --> s : ∑ i, ∑ i_1 ∈ range 10, eta i_1 * H i i_1 ≤ ∑ i, ∑ i_1 ∈ range 10, eta i_1 * (4 * ∫ (x : XX), KE f i x)
  simp only [sum_add_distrib,sum_sub_distrib,←mul_sum,←sum_mul,sum_const,card_univ,Fintype.card_fin,nsmul_eq_mul,Nat.cast_ofNat,th] at p q s
  --> p : ∑ x, ∑ x_1 ∈ range 10, ZZ x_1 * b x x_1 - ∑ x, ∑ x_1 ∈ range 10, eta x_1 * H x x_1 ≤ …
  --> q : 0 ≤ (((1 / 2 - 4 * ∑ A ∈ range 10, eta A) * ∑ i, ∫ (x : XX), KE f i x) + kap * (24 * 1) - ∑ x, ∫ (x_1 : XX), VV (x_1 x) * f x_1 ^ 2) + ∑ x, ∑ i ∈ range 12, (dL i)⁻¹ * ∫ (x_1 : XR), AA f (HH (ph i)) x x_1 ^ 2
  --> s : ∑ i, ∑ i_1 ∈ range 10, eta i_1 * H i i_1 ≤ (∑ i ∈ range 10, eta i) * (4 * ∑ i, ∫ (x : XX), KE f i x)
  linarith only [p,q,r,s,e]
abbrev PM := Equiv.Perm (Fin 24)
lemma exG (n) : ∃ S : Finset (Equiv.Perm (Fin n)), ∀ s, s ∈ S ↔ ∀ k, ((s k).val<12 ↔ k.val<12) := ⟨univ.filter fun s => ∀ k, ((s k).val<12 ↔ k.val<12),by simp⟩
def GP : Finset PM := (exG 24).choose
lemma mGP {s} : s ∈ GP ↔ ∀ k, ((s k).val<12 ↔ k.val<12) := (exG 24).choose_spec s
def sg (s : PM) : ℝ := ((Equiv.Perm.sign s:ℤˣ):ℤ)
lemma sg2 (s) : sg s*sg s=1 := by unfold sg; rcases Int.units_eq_one_or (Equiv.Perm.sign s) with h|h <;> simp [h]
lemma sgs (s) {i j} (h : i≠j) : sg (s*Equiv.swap i j)= -sg s := by simp [sg,h]
lemma Gsw {s} (h : s ∈ GP) (i j) : s*Equiv.swap i j ∈ GP ↔ (i.val<12 ↔ j.val<12) := by
  simp only [mGP,Equiv.Perm.mul_apply,mGP.1 h]
  --> ⊢ (∀ (k : Fin 24), ↑((Equiv.swap i j) k) < 12 ↔ ↑k < 12) ↔ (↑i < 12 ↔ ↑j < 12)
  exact ⟨fun h => by simpa using h j,fun h k => by grind⟩
lemma agree (s t : PM) (i j) (h : ∀ k, k≠i → k≠j → s k=t k) : t=s ∨ t=s*Equiv.swap i j := …  -- left out, as it's much like another proof
def Det (u : Fin 24 → Fin 24 → SS) (x : XX) := ∑ s ∈ GP, sg s*∏ k, u k (s k) (x k)
lemma Detm (u v x) : Det u x*Det v x=∑ s ∈ GP, ∑ t ∈ GP, sg s*sg t*∏ k, ml (u k (s k)) (v k (t k)) (x k) := by
  simp only [Det,sum_mul_sum,mle,prod_mul_distrib]; /-> ⊢ ∑ i ∈ GP, ∑ j ∈ GP, (sg i * ∏ k, (u k (i k)) (x k)) * (sg j * ∏ k, (v k (j k)) (x k)) = ∑ x_1 ∈ GP, ∑ x_2 ∈ GP, sg x_1 * sg x_2 * ((∏ x_3, (u x_3 (x_1 x_3)) (x x_3)) * ∏ x_3, (v x_3 (x_2 x_3)) (x x_3)) -/ scr
lemma prodi (h : Fin 24 → SS) : HI (fun x : XX => ∏ k, h k (x k)) (∏ k, ∫ y, h k y) :=
  ⟨Integrable.fintype_prod (f:=fun k y => h k y) fun k => (h k).integrable,integral_fintype_prod_eq_prod fun k y => h k y⟩
def J (w f g : SS) := ∫ x, f x*∫ y, g y*w (x-y)
lemma prod2 (h : Fin 24 → SS) (w : SS) {i j} (n : j≠i) : HI (fun x : XX => w (x i-x j)*∏ k, h k (x k)) (J w (h i) (h j)*∏ k, if k=i ∨ k=j then 1 else ∫ y, h k y) := by
  have I := (BC.ss w (u:=fun x : XX => x i-x j) (by fun_prop)).int (prodi h).1
  --> I : Integrable (fun x => w (x i - x j) * ∏ k, (h k) (x k)) volume
  refine ⟨I,?_⟩
  --> ⊢ ∫ (x : XX), … x = J w (h i) (h j) * …
  rw [←(spl i _).2,integral_prod _ ((spl i _).1.2 I),J,←integral_mul_const]; congr 1; ext x
  --> x : Space
  --> ⊢ ∫ (y : XR), w (ins i (x, y).1 (x, y).2 i - ins i (x, y).1 (x, y).2 j) * ∏ k, (h k) (ins i (x, y).1 (x, y).2 k) = ((h i) x * ∫ (y : Space), (h j) y * w (x - y)) * …
  obtain ⟨j,rfl⟩ := Fin.exists_succAbove_eq n
  --> j : Fin 23;  n : i.succAbove j ≠ i
  --> I : Integrable (fun x => w (x i - x (i.succAbove j)) * ∏ k, (h k) (x k)) volume
  --> ⊢ ∫ (y : XR), w (ins i (x, y).1 (x, y).2 i - ins i (x, y).1 (x, y).2 (i.succAbove j)) * … = ((h i) x * ∫ (y : Space), (h (i.succAbove j)) y * w (x - y)) * ∏ k, if k = i ∨ k = i.succAbove j then 1 else ∫ (y : Space), (h k) y
  simp only [Fin.prod_univ_succAbove _ i,ins1,ins2,true_or,if_true,Fin.succAbove_ne,false_or,Fin.succAbove_right_inj,one_mul]
  --> ⊢ ∫ (y : XR), w (x - y j) * ((h i) x * ∏ x, (h (i.succAbove x)) (y x)) = … * ∏ x, if x = j then 1 else ∫ (y : Space), (h (i.succAbove x)) y
  have a := integral_fintype_prod_volume_eq_prod fun k y => (if k=j then w (x-y) else 1)*h (i.succAbove k) y
  --> a : ∫ (x_1 : Fin 23 → Space), ∏ i_1, (if i_1 = j then w (x - x_1 i_1) else 1) * (h (i.succAbove i_1)) (x_1 i_1) = ∏ i_1, ∫ (x_1 : Space), (if i_1 = j then w (x - x_1) else 1) * (h (i.succAbove i_1)) x_1
  have b (k) : ∫ y, (if k=j then w (x-y) else 1)*h (i.succAbove k) y=(if k=j then ∫ y, h (i.succAbove j) y*w (x-y) else 1)*if k=j then 1 else ∫ y, h (i.succAbove k) y := by split_ifs with e <;> simp [e,mul_comm]
  simp only [b,prod_mul_distrib,prod_ite_eq',mem_univ,if_true] at a
  --> a : ∫ (x_1 : Fin 23 → Space), w (x - x_1 j) * ∏ x, (h (i.succAbove x)) (x_1 x) = (∫ (y : Space), (h (i.succAbove j)) y * w (x - y)) * ∏ x, if x = j then 1 else ∫ (y : Space), (h (i.succAbove x)) y
  simp only [mul_left_comm _ (h i x),integral_const_mul,a,mul_assoc]
def ON (o : Fin 24 → SS) := ∀ s ∈ GP, ∀ t ∈ GP, ∀ k, ip (o (s k)) (o (t k))=if s k=t k then 1 else 0
def rep (o : Fin 24 → SS) (A : SS → SS) (i k a : Fin 24) := if k=i then A (o a) else o a
lemma one {o} (O : ON o) (A B i) : HI (fun x => Det (rep o A i) x*Det (rep o B i) x) (∑ s ∈ GP, ip (A (o (s i))) (B (o (s i)))) := by
  refine (HI.sum GP fun s => HI.sum GP fun t => (prodi fun k => ml (rep o A i k (s k)) (rep o B i k (t k))).mul (sg s*sg t)).to (Detm _ _) (sum_congr rfl fun s hs => ?_)
  --> s : PM;  hs : s ∈ GP
  --> ⊢ (ip (A (o (s i)))) (B (o (s i))) = ∑ i_1 ∈ GP, sg s * sg i_1 * ∏ k, ∫ (y : Space), ((ml (rep o A i k (s k))) (rep o B i k (i_1 k))) y
  simp only [mle,←ipe]; rw [sum_eq_single_of_mem s hs,sg2,one_mul,Fintype.prod_eq_single i]
  --> ⊢ (ip (A (o (s i)))) (B (o (s i))) = (ip (rep o A i i (s i))) (rep o B i i (s i))
  · simp [rep]
  --> ⊢ ∀ (x : Fin 24), x ≠ i → (ip (rep o A i x (s x))) (rep o B i x (s x)) = 1
  · intro k n; /-> k : Fin 24;  n : k ≠ i  ⊢ (ip (rep o A i k (s k))) (rep o B i k (s k)) = 1 -/ simp [rep,n,O s hs s hs]
  --> ⊢ ∀ b ∈ GP, b ≠ s → sg s * sg b * ∏ k, (ip (rep o A i k (s k))) (rep o B i k (b k)) = 0
  · intro t ht n
    --> t : PM;  ht : t ∈ GP;  n : t ≠ s
    --> ⊢ sg s * sg t * ∏ k, (ip (rep o A i k (s k))) (rep o B i k (t k)) = 0
    obtain ⟨k,a,b⟩ : ∃ k, k≠i ∧ s k≠t k := by
      by_contra! h; rcases agree s t i i fun k a _ => h k a with e|e
      --> h : ∀ (k : Fin 24), k ≠ i → s k = t k;  e : t = s  ⊢ False
      · exact n e
      --> h : ∀ (k : Fin 24), k ≠ i → s k = t k;  e : t = s * Equiv.swap i i  ⊢ False
      · exact n (by rw [e,Equiv.swap_self]; /-> ⊢ s * Equiv.refl (Fin 24) = s -/ rfl)
    rw [prod_eq_zero (mem_univ k) (by simp [rep,a,b,O s hs t ht]),mul_zero]
lemma ones {o} (O : ON o) (A B) : HI (fun x => ∑ i, Det (rep o A i) x*Det (rep o B i) x) (GP.card*∑ a, ip (A (o a)) (B (o a))) := by
  refine (HI.sum univ (one O A B)).to (fun _ => rfl) ?_
  --> ⊢ ↑(#GP) * ∑ a, (ip (A (o a))) (B (o a)) = ∑ i, ∑ s ∈ GP, (ip (A (o (s i)))) (B (o (s i)))
  rw [sum_comm,←nsmul_eq_mul,←sum_const]; /-> ⊢ ∑ _x ∈ GP, ∑ a, (ip (A (o a))) (B (o a)) = ∑ y ∈ GP, ∑ x, (ip (A (o (y x)))) (B (o (y x))) -/ exact sum_congr rfl fun s _ => (Equiv.sum_comp s _).symm
def JK (w f g : SS) (p : Prop) [Decidable p] := J w (ml f f) (ml g g)-if p then J w (ml f g) (ml g f) else 0
lemma two {o} (O : ON o) (w : SS) {i j} (n : j≠i) : HI (fun x => w (x i-x j)*Det (fun _ => o) x^2) (∑ s ∈ GP, JK w (o (s i)) (o (s j)) ((s i).val<12 ↔ (s j).val<12)) := by
  refine (HI.sum GP fun s => HI.sum GP fun t => (prod2 (fun k => ml (o (s k)) (o (t k))) w n).mul (sg s*sg t)).to (fun x => by rw [sq,Detm]; simp only [mul_sum]; scr) (sum_congr rfl fun s hs => ?_)
  --> s : PM;  hs : s ∈ GP
  --> ⊢ … = ∑ i_1 ∈ GP, sg s * sg i_1 * (J w ((ml (o (s i))) (o (i_1 i))) ((ml (o (s j))) (o (i_1 j))) * ∏ k, if k = i ∨ k = j then 1 else ∫ (y : Space), ((ml (o (s k))) (o (i_1 k))) y)
  trans ∑ t ∈ GP, ((if t=s then J w (ml (o (s i)) (o (s i))) (ml (o (s j)) (o (s j))) else 0)-if t=s*Equiv.swap i j then J w (ml (o (s i)) (o (s j))) (ml (o (s j)) (o (s i))) else 0)
  --> ⊢ … = ∑ t ∈ GP, ((if t = s then J w ((ml (o (s i))) (o (s i))) ((ml (o (s j))) (o (s j))) else 0) - if t = s * Equiv.swap i j then J w ((ml (o (s i))) (o (s j))) ((ml (o (s j))) (o (s i))) else 0)
  · simp only [sum_sub_distrib,sum_ite_eq',hs,if_true,Gsw hs,JK,mGP.1 hs]
  --> ⊢ ∑ t ∈ GP, ((if t = s then J w ((ml (o (s i))) (o (s i))) ((ml (o (s j))) (o (s j))) else 0) - if t = s * Equiv.swap i j then J w ((ml (o (s i))) (o (s j))) ((ml (o (s j))) (o (s i))) else 0) = …
  refine sum_congr rfl fun t ht => ?_
  --> t : PM;  ht : t ∈ GP
  --> ⊢ … = sg s * sg t * (J w ((ml (o (s i))) (o (t i))) ((ml (o (s j))) (o (t j))) * ∏ k, if k = i ∨ k = j then 1 else ∫ (y : Space), ((ml (o (s k))) (o (t k))) y)
  simp only [mle,←ipe,O s hs t ht]
  --> ⊢ … = sg s * sg t * (… * ∏ x, if x = i ∨ x = j then 1 else if s x = t x then 1 else 0)
  by_cases a : t=s
  --> a : t = s
  · subst a; /-> hs : t ∈ GP  ⊢ ((if t = t then J w ((ml (o (t i))) (o (t i))) ((ml (o (t j))) (o (t j))) else 0) - if t = t * Equiv.swap i j then J w ((ml (o (t i))) (o (t j))) ((ml (o (t j))) (o (t i))) else 0) = sg t * sg t * (J w ((ml (o (t i))) (o (t i))) ((ml (o (t j))) (o (t j))) * ∏ x, if x = i ∨ x = j then 1 else if t x = t x then 1 else 0) -/ simp [sg2,n.symm]
  --> a : ¬t = s
  by_cases b : t=s*Equiv.swap i j
  --> b : t = s * Equiv.swap i j
  · rw [if_neg a,if_pos b,b,sgs s n.symm,prod_eq_one]
    --> ⊢ 0 - … = sg s * -sg s * (J w ((ml (o (s i))) (o ((s * Equiv.swap i j) i))) ((ml (o (s j))) (o ((s * Equiv.swap i j) j))) * 1)
    · simp [sg2]
    --> ⊢ ∀ x ∈ univ, (if x = i ∨ x = j then 1 else if s x = (s * Equiv.swap i j) x then 1 else 0) = 1
    · intro k _; by_cases h : k=i ∨ k=j
      --> k : Fin 24;  a✝ : k ∈ univ;  h : k = i ∨ k = j
      --> ⊢ (if k = i ∨ k = j then 1 else if s k = (s * Equiv.swap i j) k then 1 else 0) = 1
      · rw [if_pos h]
      --> k : Fin 24;  a✝ : k ∈ univ;  h : ¬(k = i ∨ k = j)
      --> ⊢ (if k = i ∨ k = j then 1 else if s k = (s * Equiv.swap i j) k then 1 else 0) = 1
      · simp [Equiv.swap_apply_of_ne_of_ne (not_or.1 h).1 (not_or.1 h).2]
  --> b : ¬t = s * Equiv.swap i j
  · have h := mt (agree s t i j) (not_or.2 ⟨a,b⟩); push Not at h
    --> h : ∃ k, k ≠ i ∧ k ≠ j ∧ s k ≠ t k
    obtain ⟨k,c,d,e⟩ := h
    --> k : Fin 24;  c : k ≠ i;  d : k ≠ j;  e : s k ≠ t k
    rw [prod_eq_zero (mem_univ k) (by simp [c,d,e])]; /-> ⊢ … = sg s * sg t * (… * 0) -/ simp [a,b]
lemma twos {o} (O : ON o) (w : SS) (ws : ∀ x y, w (x-y)=w (y-x)) : HI (fun x => (∑ i, ∑ j ∈ Iio i, w (x i-x j))*Det (fun _ => o) x^2) (1/2*(GP.card*∑ i, ∑ j, JK w (o i) (o j) (i.val<12 ↔ j.val<12))) := by
  have h (i j) : HI (fun x => (if j=i then 0 else w (x i-x j))*Det (fun _ => o) x^2) (∑ s ∈ GP, JK w (o (s i)) (o (s j)) ((s i).val<12 ↔ (s j).val<12)) := by
    split_ifs with e
    --> e : j = i
    --> ⊢ HI (fun x => 0 * Det (fun x => o) x ^ 2) (∑ s ∈ GP, JK w (o (s i)) (o (s j)) (↑(s i) < 12 ↔ ↑(s j) < 12))
    · simp [e,JK,HI]
    --> e : ¬j = i  ⊢ HI (fun x => w (x i - x j) * Det (fun x => o) x ^ 2) …
    · exact two O w e
  --> h : ∀ (i j : Fin 24), HI (fun x => (if j = i then 0 else w (x i - x j)) * Det (fun x => o) x ^ 2) (∑ s ∈ GP, JK w (o (s i)) (o (s j)) (↑(s i) < 12 ↔ ↑(s j) < 12))
  refine ((HI.sum univ fun i => HI.sum univ (h i)).mul (1/2)).to (fun x => ?_) ?_
  --> x : XX  ⊢ … = 1 / 2 * ∑ i, ∑ i_1, (if i_1 = i then 0 else w (x i - x i_1)) * Det (fun x => o) x ^ 2
  · simp only [←sum_mul]; rw [half _ fun i j => by simp only [eq_comm,ws (x i)],sum_congr rfl fun i _ => sum_congr rfl fun j (m : j ∈ Iio i) => if_neg (mem_Iio.1 m).ne]; simp; /-> ⊢ … = 2⁻¹ * ((2 * ∑ i, ∑ j < i, w (x i - x j)) * Det (fun x => o) x ^ 2) -/ ring
  --> ⊢ 1 / 2 * … = 1 / 2 * ∑ i, ∑ i_1, ∑ s ∈ GP, JK w (o (s i)) (o (s i_1)) (↑(s i) < 12 ↔ ↑(s i_1) < 12)
  · congr 1; simp only [sum_comm (t:=GP)]; rw [←nsmul_eq_mul,←sum_const]; refine sum_congr rfl fun s _ => ?_
    --> s : PM;  x✝ : s ∈ GP  ⊢ … = ∑ x, ∑ x_1, JK w (o (s x)) (o (s x_1)) (↑(s x) < 12 ↔ ↑(s x_1) < 12)
    rw [←Equiv.sum_comp s]; sc1; /-> x✝¹ : Fin 24;  x✝ : x✝¹ ∈ univ  ⊢ ∑ j, JK w (o (s x✝¹)) (o j) (↑(s x✝¹) < 12 ↔ ↑j < 12) = ∑ x, JK w (o (s x✝¹)) (o (s x)) (↑(s x✝¹) < 12 ↔ ↑(s x) < 12) -/ rw [←Equiv.sum_comp s]
lemma repe (o A i x) : Det (rep o A i) x=∑ s ∈ GP, sg s*((∏ k ∈ univ.erase i, o (s k) (x k))*A (o (s i)) (x i)) := by
  unfold Det; sc1; rw [←prod_erase_mul _ _ (mem_univ i)]; congr 2
  --> x✝¹ : PM;  x✝ : x✝¹ ∈ GP
  --> ⊢ ∏ x_1 ∈ univ.erase i, (rep o A i x_1 (x✝¹ x_1)) (x x_1) = ∏ k ∈ univ.erase i, (o (x✝¹ k)) (x k)
  · exact prod_congr rfl fun k h => by simp [rep,ne_of_mem_erase h]
  --> x✝¹ : PM;  x✝ : x✝¹ ∈ GP  ⊢ (rep o A i i (x✝¹ i)) (x i) = (A (o (x✝¹ i))) (x i)
  · simp [rep]
lemma repi (o i) : rep o id i=fun _ => o := by funext k a; /-> k a : Fin 24  ⊢ rep o id i k a = o a -/ simp [rep]
lemma repm (o v i x) : Det (rep o (ml v) i) x=v (x i)*Det (fun _ => o) x := by rw [←repi o i,repe,repe,mul_sum]; simp only [mle,id]; /-> ⊢ ∑ s ∈ GP, sg s * ((∏ k ∈ univ.erase i, (o (s k)) (x k)) * (v (x i) * (o (s i)) (x i))) = ∑ x_1 ∈ GP, v (x i) * (sg x_1 * ((∏ k ∈ univ.erase i, (o (x_1 k)) (x k)) * (o (x_1 i)) (x i))) -/ scr
lemma repd (o : Fin 24 → SS) (i k x) : pd (Det fun _ => o) i k x=Det (rep o (DD k) i) x := by
  have h : HasFDerivAt (Det fun _ => o) _ x := HasFDerivAt.fun_sum (u:=GP) fun s _ => (HasFDerivAt.finset_prod (u:=univ) fun j _ => (o (s j)).differentiableAt.hasFDerivAt.comp x (hasFDerivAt_apply (𝕜:=ℝ) j x)).const_mul (sg s)
  --> h : HasFDerivAt (Det fun x => o) (∑ i ∈ GP, sg i • ∑ i_1, (∏ j ∈ univ.erase i_1, (⇑(o (i j)) ∘ fun f => f j) x) • fderiv ℝ (⇑(o (i i_1))) (x i_1) ∘SL ContinuousLinearMap.proj i_1) x
  rw [pd,h.fderiv,repe]; simp only [ContinuousLinearMap.sum_apply,ContinuousLinearMap.smul_apply]; sc1
  --> x✝¹ : PM;  x✝ : x✝¹ ∈ GP
  --> ⊢ sg x✝¹ • ∑ x_1, (∏ j ∈ univ.erase x_1, (⇑(o (x✝¹ j)) ∘ fun f => f j) x) • (fderiv ℝ (⇑(o (x✝¹ x_1))) (x x_1) ∘SL ContinuousLinearMap.proj x_1) (Pi.single i (ee k)) = sg x✝¹ * ((∏ k ∈ univ.erase i, (o (x✝¹ k)) (x k)) * ((DD k) (o (x✝¹ i))) (x i))
  rw [Fintype.sum_eq_single i fun j n => by simp [n]]; /-> ⊢ sg x✝¹ • (∏ j ∈ univ.erase i, (⇑(o (x✝¹ j)) ∘ fun f => f j) x) • (fderiv ℝ (⇑(o (x✝¹ i))) (x i) ∘SL ContinuousLinearMap.proj i) (Pi.single i (ee k)) = … -/ simp [DDe]
lemma DetS (u) : ContDiff ℝ (⊤:ℕ∞) (Det u) := ContDiff.sum fun s _ => contDiff_const.mul (contDiff_prod fun k _ => ((u k (s k)).smooth ⊤).comp (contDiff_apply ℝ Space k))
lemma DetP (o) : Pauli 12 (Det fun _ => o) := by
  intro i j n h x
  --> i j : Fin 24;  n : i ≠ j;  h : ↑i < 12 ↔ ↑j < 12;  x : Fin 24 → Space
  --> ⊢ Det (fun x => o) (x ∘ ⇑(Equiv.swap i j)) = -Det (fun x => o) x
  unfold Det; rw [←sum_neg_distrib]
  --> ⊢ ∑ s ∈ GP, sg s * ∏ k, ((fun x => o) k (s k)) ((x ∘ ⇑(Equiv.swap i j)) k) = ∑ x_1 ∈ GP, -(sg x_1 * ∏ k, ((fun x => o) k (x_1 k)) (x k))
  refine sum_nbij' (·*Equiv.swap i j) (·*Equiv.swap i j) (fun s m => (Gsw m i j).2 h) (fun s m => (Gsw m i j).2 h) (by simp) (by simp) fun s _ => ?_
  --> s : PM;  x✝ : s ∈ GP
  --> ⊢ … = -(sg (s * Equiv.swap i j) * ∏ k, ((fun x => o) k ((s * Equiv.swap i j) k)) (x k))
  rw [sgs s n,←Equiv.prod_comp (Equiv.swap i j)]; /-> ⊢ sg s * ∏ i_1, ((fun x => o) ((Equiv.swap i j) i_1) (s ((Equiv.swap i j) i_1))) ((x ∘ ⇑(Equiv.swap i j)) ((Equiv.swap i j) i_1)) = -(-sg s * …) -/ simp
open Filter Topology in
lemma cut {f : XX → ℝ} (s : ContDiff ℝ (⊤:ℕ∞) f) (P : Pauli 12 f) (I : Integrable fun x => f x^2) (D : ∀ i k, Integrable fun x => pd f i k x^2) {W} (b : BC W) :
    ∃ g : ℕ → XX → ℝ, (∀ n, Tst (g n) ∧ Pauli 12 (g n)) ∧ Tendsto (fun n => ∫ x, W x*g n x^2) atTop (𝓝 (∫ x, W x*f x^2)) ∧ ∀ i, Tendsto (fun n => ∫ x, KE (g n) i x) atTop (𝓝 (∫ x, KE f i x)) := by
  obtain ⟨c,t,c0,cs⟩ : ∃ c, Tst c ∧ c 0=1 ∧ ∀ (x : XX) (s : PM), c (x ∘ s)=c x := by
    let b : ContDiffBump (0:Space) := ⟨1,2,one_pos,one_lt_two⟩
    refine ⟨fun x => ∏ k, b (x k),⟨contDiff_prod fun k _ => b.contDiff.comp (contDiff_apply ℝ Space k),.intro (isCompact_univ_pi fun _ => b.hasCompactSupport) fun x h => ?_⟩,prod_eq_one fun _ _ => b.one_of_mem_closedBall (by simp [b]),fun x s => Equiv.prod_comp s fun k => b (x k)⟩
    --> x : XX;  h : x ∉ Set.univ.pi fun x => tsupport ↑b  ⊢ ∏ k, ↑b (x k) = 0
    by_contra n; /-> n : ¬∏ k, ↑b (x k) = 0  ⊢ False -/ exact h fun k _ => subset_tsupport _ (prod_ne_zero_iff.1 n k (mem_univ k))
  let g (e : ℝ) (x) := c (e • x)*f x
  have fc := s.continuous; have cc := t.s.continuous
  --> fc : Continuous f;  cc : Continuous c
  have gd (e i k x) : pd (g e) i k x=c (e • x)*pd f i k x+e*pd c i k (e • x)*f x := by
    have h : HasFDerivAt (g e) _ x := ((t.s.differentiable (by simp) _).hasFDerivAt.comp x ((hasFDerivAt_id (𝕜:=ℝ) x).const_smul e)).mul (s.differentiable (by simp) x).hasFDerivAt
    --> h : HasFDerivAt (g e) ((c ∘ (e • id)) x • fderiv ℝ f x + f x • fderiv ℝ c ((e • id) x) ∘SL (e • ContinuousLinearMap.id ℝ XX)) x
    rw [pd,h.fderiv]; simp [pd]; /-> ⊢ f x * (e * (fderiv ℝ c (e • x)) (Pi.single i (ee k))) = e * (fderiv ℝ c (e • x)) (Pi.single i (ee k)) * f x -/ ring
  let e (n : ℕ) : ℝ := 1/(n+1)
  have ep (n) : 0<e n := by positivity
  have e1 (n) : ‖e n‖≤1 := by rw [norm_of_nonneg (ep n).le]; /-> ⊢ e n ≤ 1 -/ exact div_le_one_of_le₀ (by simp) (by positivity)
  have dom (F : ℝ → XX → ℝ) (c : Continuous fun p : ℝ × XX => F p.1 p.2) {B : XX → ℝ} (i : Integrable B) (h : ∀ n x, ‖F (e n) x‖≤B x) : Tendsto (fun n => ∫ x, F (e n) x) atTop (𝓝 (∫ x, F 0 x)) :=
    tendsto_integral_of_dominated_convergence B (fun n => (c.comp (Continuous.prodMk_right (e n))).aestronglyMeasurable) i (fun n => .of_forall (h n)) (.of_forall fun x => ((c.comp (Continuous.prodMk_left x)).tendsto 0).comp tendsto_one_div_add_atTop_nhds_zero_nat)
  obtain ⟨C,hC⟩ := t.c.exists_bound_of_continuous cc
  --> C : ℝ;  hC : ∀ (x : XX), ‖c x‖ ≤ C
  have sb {a C : ℝ} (h : ‖a‖≤C) (y : ℝ) : (a*y)^2≤C^2*y^2 := by rw [mul_pow,←sq_abs a]; gcongr; /-> ⊢ |a| ≤ C -/ exact h
  refine ⟨fun n => g (e n),fun n => ⟨⟨(t.s.comp (contDiff_const_smul _)).mul s,(t.c.comp_smul (ep n).ne').mul_right⟩,fun i j a b x => ?_⟩,?_,fun i => ?_⟩
  --> n : ℕ;  i j : Fin 24;  a : i ≠ j;  b : ↑i < 12 ↔ ↑j < 12;  x : Fin 24 → Space
  --> ⊢ (fun n => g (e n)) n (x ∘ ⇑(Equiv.swap i j)) = -(fun n => g (e n)) n x
  · simp only [g]; rw [P i j a b,←cs (e n • x) (Equiv.swap i j),mul_neg]; /-> ⊢ -(c (e n • x ∘ ⇑(Equiv.swap i j)) * f x) = -(c ((e n • x) ∘ ⇑(Equiv.swap i j)) * f x) -/ rfl
  --> ⊢ Tendsto (fun n => ∫ (x : XX), W x * (fun n => g (e n)) n x ^ 2) atTop (𝓝 (∫ (x : XX), W x * f x ^ 2))
  · obtain ⟨wc,B,hB⟩ := b
    --> wc : Continuous W;  B : ℝ;  hB : ∀ (x : XX), ‖W x‖ ≤ B
    simpa [g,c0] using dom (fun e x => W x*g e x^2) (by fun_prop) ((I.const_mul (C^2)).const_mul B) fun n x => norm_mul_le_of_le (hB x) (by rw [norm_of_nonneg (sq_nonneg _)]; /-> n : ℕ;  x : XX  ⊢ g (e n) x ^ 2 ≤ C ^ 2 * f x ^ 2 -/ exact sb (hC _) _)
  --> i : Fin 24
  --> ⊢ Tendsto (fun n => ∫ (x : XX), KE ((fun n => g (e n)) n) i x) atTop (𝓝 (∫ (x : XX), KE f i x))
  · choose B hB using fun k => (t.c.fderiv_apply ℝ (Pi.single i (ee k))).exists_bound_of_continuous (t.pc i k)
    --> B : Fin 3 → ℝ;  hB : ∀ (k : Fin 3) (x : XX), ‖(fderiv ℝ c x) (Pi.single i (ee k))‖ ≤ B k
    have p1 := t.pc i
    --> p1 : ∀ (k : Fin 3), Continuous (pd c i k)
    have p2 (k) : Continuous (pd f i k) := (s.continuous_fderiv (by simp)).clm_apply continuous_const
    have := dom (fun e => KE (g e) i) (by simp only [KE,gd]; fun_prop) (HI.sum univ fun k => ((hi (D i k)).mul (2*C^2)).add ((hi I).mul (2*B k^2))).1 fun n x => norm_sum_le_of_le _ fun k _ => by
      --> n : ℕ;  x : XX;  k : Fin 3;  x✝ : k ∈ univ
      --> ⊢ ‖pd (g (e n)) i k x ^ 2‖ ≤ 2 * C ^ 2 * pd f i k x ^ 2 + 2 * B k ^ 2 * f x ^ 2
      rw [norm_of_nonneg (sq_nonneg _),gd]
      --> ⊢ (c (e n • x) * pd f i k x + e n * pd c i k (e n • x) * f x) ^ 2 ≤ …
      have q : ‖e n*pd c i k (e n • x)‖≤1*B k := norm_mul_le_of_le (e1 n) (hB k _)
      exact add_sq_le.trans (by linarith only [sb q (f x),sb (hC (e n • x)) (pd f i k x)])
    --> this : Tendsto (fun n => ∫ (x : XX), KE (g (e n)) i x) atTop (𝓝 (∫ (x : XX), KE (g 0) i x))
    simpa [g,c0] using this
lemma usp (l) : 0 < us l := exp_pos _
lemma dwp (l) : 0 < dw l := exp_pos _
def wU : SS := mix nU (fun l => ga (us l) (usp l) 0) uc
lemma wUe (x y) : wU (x-y)=∑ l ∈ range nU, uc l*NN (us l) (dd x y) := by simp [wU,mixe,Ge,ddn]
def vD (A : ℕ) : SS := mix nD (fun l => ga (dw l) (dwp l) (RR A)) fun l => ZZ A*dc l
def WW (c : ℝ) (x : XX) := ∑ i, ∑ j ∈ Iio i, wU (x i-x j)-∑ i, ∑ A ∈ range 10, vD A (x i)+c
lemma WWb (c) : BC (WW c) := ((BC.sum _ fun i => BC.sum _ fun j => BC.ss _ (by fun_prop)).sub (BC.sum _ fun i => BC.sum _ fun j => BC.ss _ (by fun_prop))).add (BC.const c)
def QQ (c f) := (1/2+92*0.0000001)*(∑ i, ∫ x, KE f i x)+∫ x, WW c x*f x^2
lemma upm (F : Facts) {f} (h : (molecule 24 12 nuclei).IsState f) (E) : (molecule 24 12 nuclei).energy f-E≤QQ (276*u0+600*d0+EN-E) f := by
  obtain ⟨t,N,a,b,ha,hb,e⟩ := ene h
  --> t : Tst f;  N : HI (fun x => f x ^ 2) 1;  a : Fin 24 → Fin 24 → ℝ;  b : Fin 24 → ℕ → ℝ
  --> ha : ∀ (i j : Fin 24), j ∈ Iio i → HI (fun x => 1 / ‖x i - x j‖ * f x ^ 2) (a i j)
  --> hb : ∀ (i : Fin 24) (A : ℕ), HI (fun x => 1 / ‖x i - RR A‖ * f x ^ 2) (b i A)
  --> e : (molecule 24 12 nuclei).energy f = (1 / 2 * ∑ i, ∫ (x : XX), KE f i x) + ∑ i, ∑ j < i, a i j - ∑ i, ∑ A ∈ range 10, ZZ A * b i A + EN * 1
  have u (i j) := hi (t.i2 (w:=fun x => wU (x i-x j)) (by fun_prop))
  --> u : ∀ (i j : Fin 24), HI (fun x => wU (x i - x j) * f x ^ 2) (∫ (x : XX), wU (x i - x j) * f x ^ 2)
  have v (i A) := hi (t.i2 (w:=fun x => vD A (x i)) (by fun_prop))
  --> v : ∀ (i : Fin 24) (A : ℕ), HI (fun x => (vD A) (x i) * f x ^ 2) (∫ (x : XX), (vD A) (x i) * f x ^ 2)
  have p (i j) (m : j ∈ Iio i) : a i j≤(∫ x, wU (x i-x j)*f x^2)+u0+0.0000004*∫ x, KE f i x := by
    obtain ⟨H,hH,l⟩ := t.h2 (mem_Iio.1 m).ne
    --> H : ℝ;  hH : HI (fun x => 1 / ‖x i - x j‖ ^ 2 * f x ^ 2) H;  l : H ≤ 4 * ∫ (x : XX), KE f i x
    have := ((ha i j m).sub (hH.mul 0.0000001)).le ((N.mul u0).add (u i j)) ((nz2 (mem_Iio.1 m).ne).mono fun x n => by
      --> x : XX;  n : x i - x j ≠ 0
      --> ⊢ 1 / ‖x i - x j‖ * f x ^ 2 - 1e-7 * (1 / ‖x i - x j‖ ^ 2 * f x ^ 2) ≤ u0 * f x ^ 2 + wU (x i - x j) * f x ^ 2
      obtain ⟨k,h⟩ := cell (norm_nonneg (x i-x j))
      --> k : ℕ;  h : Cell k ‖x i - x j‖
      simp only [←mul_assoc,←sub_mul,←add_mul,wUe,ddn]
      --> ⊢ (1 / ‖x i - x j‖ - 1e-7 * (1 / ‖x i - x j‖ ^ 2)) * f x ^ 2 ≤ (u0 + ∑ x_1 ∈ range nU, uc x_1 * NN (us x_1) (‖x i - x j‖ ^ 2)) * f x ^ 2
      exact mul_le_mul_of_nonneg_right ((h.c (norm_pos_iff.2 n) (by norm_num [iv,rg])).trans ((F.up k h.1).trans (add_le_add le_rfl (sum_le_sum fun l _ => h.z _ (exp_pos _))))) (sq_nonneg _))
    --> this : a i j - 1e-7 * H ≤ u0 * 1 + ∫ (x : XX), wU (x i - x j) * f x ^ 2
    linarith only [this,l]
  have q (i A) (m : A ∈ range 10) := (v i A).le (((N.mul d0).add (hb i A)).mul (ZZ A)) ((nz1 i (RR A)).mono fun x n => by
    --> i : Fin 24;  A : ℕ;  m : A ∈ range 10;  x : XX;  n : x i - RR A ≠ 0
    --> ⊢ (vD A) (x i) * f x ^ 2 ≤ ZZ A * (d0 * f x ^ 2 + 1 / ‖x i - RR A‖ * f x ^ 2)
    obtain ⟨k,h⟩ := cell (norm_nonneg (x i-RR A))
    --> k : ℕ;  h : Cell k ‖x i - RR A‖
    have a := (F.dn k h.1).trans (add_le_add (add_le_add le_rfl (h.i (norm_pos_iff.2 n))) (sum_le_sum fun l _ => h.z _ (s:=dw l) (exp_pos _)))
    --> ha : ∀ (i j : Fin 24), j ∈ Iio i → HI (fun x => 1 / ‖x i - x j‖ * f x ^ 2) (a✝ i j)
    --> e : (molecule 24 12 nuclei).energy f = (1 / 2 * ∑ i, ∫ (x : XX), KE f i x) + ∑ i, ∑ j < i, a✝ i j - ∑ i, ∑ A ∈ range 10, ZZ A * b i A + EN * 1
    --> p : ∀ (i j : Fin 24), j ∈ Iio i → a✝ i j ≤ …
    --> a : 0 ≤ d0 + 1 / ‖x i - RR A‖ + ∑ i_1 ∈ range nD, -dc i_1 * NN (dw i_1) (‖x i - RR A‖ ^ 2)
    simp only [neg_mul,sum_neg_distrib] at a
    --> a : 0 ≤ d0 + 1 / ‖x i - RR A‖ + -∑ x_1 ∈ range nD, dc x_1 * NN (dw x_1) (‖x i - RR A‖ ^ 2)
    rw [←add_mul,←mul_assoc]; refine mul_le_mul_of_nonneg_right ?_ (sq_nonneg _)
    --> ⊢ (vD A) (x i) ≤ ZZ A * (d0 + 1 / ‖x i - RR A‖)
    simp only [vD,mixe,Ge,gac,gas,ddn,mul_assoc,←mul_sum]
    --> ⊢ ZZ A * ∑ i_1 ∈ range nD, dc i_1 * NN (dw i_1) (‖x i - RR A‖ ^ 2) ≤ ZZ A * (d0 + 1 / ‖x i - RR A‖)
    exact mul_le_mul_of_nonneg_left (by linarith only [a]) (F.et A (mem_range.1 m)).2.1)
  --> q : ∀ (i : Fin 24), ∀ A ∈ range 10, ∫ (x : XX), (vD A) (x i) * f x ^ 2 ≤ ZZ A * (d0 * 1 + b i A)
  have p := sum_le_sum (s:=univ) fun i _ => sum_le_sum (p i)
  --> p : ∑ i, ∑ i_1 < i, a i i_1 ≤ ∑ i, ∑ i_1 < i, ((∫ (x : Fin 24 → Space), wU (x i - x i_1) * f x ^ 2) + u0 + 4e-7 * ∫ (x : XX), KE f i x)
  have q := sum_le_sum (s:=univ) fun i _ => sum_le_sum (q i)
  --> q : ∑ i, ∑ i_1 ∈ range 10, ∫ (x : XX), (vD i_1) (x i) * f x ^ 2 ≤ ∑ i, ∑ i_1 ∈ range 10, ZZ i_1 * (d0 * 1 + b i i_1)
  have z : ∑ A ∈ range 10, ZZ A=25 := by norm_num [sum_range_succ,ZZ]
  simp only [sum_add_distrib,pairs] at p
  --> p : ∑ i, ∑ i_1 < i, a i i_1 ≤ (∑ x, ∑ x_1 < x, ∫ (x_2 : Fin 24 → Space), wU (x_2 x - x_2 x_1) * f x_2 ^ 2) + 276 * u0 + ∑ x, ∑ x_1 < x, 4e-7 * ∫ (x_2 : XX), KE f x x_2
  simp only [mul_add,sum_add_distrib,←sum_mul,z,sum_const,card_univ,Fintype.card_fin,nsmul_eq_mul,Nat.cast_ofNat] at q
  --> q : … ≤ 24 * 25 * (d0 * 1) + ∑ x, ∑ x_1 ∈ range 10, ZZ x_1 * b x x_1
  have r : ∑ i, ∑ j ∈ Iio i, 0.0000004*∫ x, KE f i x≤0.0000092*∑ i, ∫ x, KE f i x := by
    rw [mul_sum]; refine sum_le_sum fun i _ => ?_
    --> i : Fin 24;  x✝ : i ∈ univ  ⊢ ∑ j < i, 4e-7 * ∫ (x : XX), KE f i x ≤ 92e-7 * ∫ (x : XX), KE f i x
    have a : 0≤∫ x, KE f i x := by unfold KE; /-> ⊢ 0 ≤ ∫ (x : XX), ∑ k, pd f i k x ^ 2 -/ positivity
    have b : (i.val:ℝ)≤23 := mod_cast i.is_le
    rw [sum_const,Fin.card_Iio,nsmul_eq_mul]; /-> ⊢ ↑↑i * (4e-7 * ∫ (x : XX), KE f i x) ≤ 92e-7 * ∫ (x : XX), KE f i x -/ nlinarith only [a,b]
  rw [QQ,((((HI.sum univ fun i => HI.sum (Iio i) (u i)).sub (HI.sum univ fun i => HI.sum (range 10) (v i))).add (N.mul (276*u0+600*d0+EN-E))).of (g:=fun x => WW (276*u0+600*d0+EN-E) x*f x^2) fun x => by simp only [WW,←sum_mul]; ring).2]
  --> ⊢ … ≤ ((1 / 2 + 92 * 1e-7) * ∑ i, ∫ (x : XX), KE f i x) + (((∑ i, ∑ i_1 < i, ∫ (x : XX), wU (x i - x i_1) * f x ^ 2) - ∑ i, ∑ i_1 ∈ range 10, ∫ (x : XX), (vD i_1) (x i) * f x ^ 2) + (276 * u0 + 600 * d0 + EN - E) * 1)
  linarith only [p,q,r,e]
lemma Qs {f} (t : Tst f) (P : Pauli 12 f) {c} (h : QQ c f<0) : ∃ g, (molecule 24 12 nuclei).IsState g ∧ QQ c g<0 := by
  have p : 0<∫ x, f x^2 := by
    obtain ⟨x,n⟩ : ∃ x, f x≠0 := by by_contra! n; rw [funext n] at h; /-> h : (QQ c fun x => 0) < 0;  n : ∀ (x : XX), f x = 0  ⊢ False -/ simp [QQ,KE,pd] at h
    exact integral_pos_of_integrable_nonneg_nonzero (x:=x) (t.s.continuous.pow 2) (by simpa using t.i2 (continuous_const (y:=1))) (fun x => sq_nonneg _) (pow_ne_zero _ n)
  obtain ⟨a,e⟩ : ∃ a : ℝ, a^2=(∫ x, f x^2)⁻¹ := ⟨_,sq_sqrt (by positivity)⟩
  refine ⟨fun x => a*f x,⟨contDiff_const.mul t.s,t.c.mul_left,fun i j n s x => by simp only [P i j n s,mul_neg],by simp only [mul_pow,integral_const_mul,e,inv_mul_cancel₀ p.ne']⟩,?_⟩
  --> ⊢ (QQ c fun x => a * f x) < 0
  have d (i k x) : pd (fun x => a*f x) i k x=a*pd f i k x := by rw [pd,fderiv_const_mul (t.s.differentiable (by simp) x)]; /-> ⊢ (a • fderiv ℝ f x) (Pi.single i (ee k)) = a * pd f i k x -/ rfl
  refine lt_of_eq_of_lt ?_ (mul_neg_of_pos_of_neg (e ▸ inv_pos.2 p : 0<a^2) h)
  --> ⊢ (QQ c fun x => a * f x) = a ^ 2 * QQ c f
  simp only [QQ,KE,d,mul_pow,mul_left_comm (WW _ _),←mul_sum,integral_const_mul]; /-> ⊢ (1 / 2 + 92 * 1e-7) * (a ^ 2 * ∑ i, ∫ (a : XX), ∑ i_1, pd f i i_1 a ^ 2) + a ^ 2 * ∫ (a : XX), WW c a * f a ^ 2 = a ^ 2 * (((1 / 2 + 92 * 1e-7) * ∑ i, ∫ (x : XX), ∑ k, pd f i k x ^ 2) + ∫ (x : XX), WW c x * f x ^ 2) -/ ring
def Hg (a : ℕ) : Ga := ⟨Hs a,Hx a,Hy a,Hz a,exp_pos _⟩
def ob (k : ℕ) := mix nH Hg (OO k)
lemma ipH (c d) : ip (mix nH Hg c) (mix nH Hg d)=∑ a ∈ range nH, ∑ b ∈ range nH, c a*d b*Ho a b := by unfold mix; rw [bil]; simp only [ipG]; /-> ⊢ ∑ x ∈ range nH, ∑ x_1 ∈ range nH, c x * d x_1 * ov (Hg x) (Hg x_1) = … -/ rfl
lemma obr (k) : ∃ c v, v=c-∑ j ∈ range k, ip (ob j) c • ob j ∧ ob k=(√(ip v v))⁻¹ • v := by
  refine ⟨mix nH Hg (CH k),mix nH Hg fun b => CH k b-∑ j ∈ range k, if j<k then (if j<k then ∑ e ∈ range nH, OO j e*SC k e else 0)*OO j b else 0,?_,?_⟩
  --> ⊢ (mix nH Hg fun b => CH k b - ∑ j ∈ range k, if j < k then (if j < k then ∑ e ∈ range nH, OO j e * SC k e else 0) * OO j b else 0) = mix nH Hg (CH k) - ∑ j ∈ range k, (ip (ob j)) (mix nH Hg (CH k)) • ob j
  · have this (j) : ∑ e ∈ range nH, OO j e*SC k e=ip (ob j) (mix nH Hg (CH k)) := by simp only [ob,ipH,SC,mul_sum]; /-> ⊢ ∑ e ∈ range nH, ∑ i ∈ range nH, OO j e * (Ho e i * CH k i) = ∑ a ∈ range nH, ∑ b ∈ range nH, OO j a * CH k b * Ho a b -/ scr
    simp +contextual only [this,←mem_range,if_true]
    --> ⊢ (mix nH Hg fun b => CH k b - ∑ x ∈ range k, (ip (ob x)) (mix nH Hg (CH k)) * OO x b) = …
    generalize hc : mix nH Hg (CH k)=c
    --> c : SS;  hc : mix nH Hg (CH k) = c
    --> ⊢ (mix nH Hg fun b => CH k b - ∑ x ∈ range k, (ip (ob x)) c * OO x b) = c - ∑ j ∈ range k, (ip (ob j)) c • ob j
    rw [mix]; simp only [sub_smul,sum_sub_distrib,sum_smul,mul_smul]; rw [sum_comm]; simp only [←smul_sum]; subst hc; /-> ⊢ ∑ x ∈ range nH, CH k x • G (Hg x) - ∑ x ∈ range k, (ip (ob x)) (mix nH Hg (CH k)) • ∑ x_1 ∈ range nH, OO x x_1 • G (Hg x_1) = mix nH Hg (CH k) - ∑ j ∈ range k, (ip (ob j)) (mix nH Hg (CH k)) • ob j -/ rfl
  --> ⊢ ob k = (√((ip (mix nH Hg fun b => CH k b - ∑ j ∈ range k, if j < k then (if j < k then ∑ e ∈ range nH, OO j e * SC k e else 0) * OO j b else 0)) (mix nH Hg fun b => CH k b - ∑ j ∈ range k, if j < k then (if j < k then ∑ e ∈ range nH, OO j e * SC k e else 0) * OO j b else 0)))⁻¹ • mix nH Hg fun b => CH k b - ∑ j ∈ range k, if j < k then (if j < k then ∑ e ∈ range nH, OO j e * SC k e else 0) * OO j b else 0
  · rw [ipH,ob,mix,mix,smul_sum]; sc1; rw [smul_smul,←div_eq_inv_mul]; congr 1; /-> x✝ : x✝¹ ∈ range nH  ⊢ OO k x✝¹ = (CH k x✝¹ - ∑ j ∈ range k, if j < k then … * OO j x✝¹ else 0) / √(∑ a ∈ range nH, ∑ b ∈ range nH, (CH k a - ∑ j ∈ range k, if j < k then … * OO j a else 0) * (CH k b - …) * Ho a b) -/ rw [OO]
lemma obo (F : Facts) : ∀ k<12, ∀ j≤k, ip (ob j) (ob k)=if j=k then 1 else 0 := by
  intro k; induction k using Nat.strong_induction_on with | _ k I => ?_
  --> k : ℕ;  I : ∀ m < k, m < 12 → ∀ j ≤ m, (ip (ob j)) (ob m) = if j = m then 1 else 0
  --> ⊢ k < 12 → ∀ j ≤ k, (ip (ob j)) (ob k) = if j = k then 1 else 0
  intro l j m
  --> l : k < 12;  j : ℕ;  m : j ≤ k
  obtain ⟨c,v,a,b⟩ := obr k
  --> c v : SS;  a : v = c - ∑ j ∈ range k, (ip (ob j)) c • ob j;  b : ob k = (√((ip v) v))⁻¹ • v
  split_ifs with e
  --> e : j = k  ⊢ (ip (ob j)) (ob k) = 1
  · have p : 0 < ip (ob k) (ob k) := by rw [ob,ipH]; /-> ⊢ 0 < ∑ a ∈ range nH, ∑ b ∈ range nH, OO k a * OO k b * Ho a b -/ exact F.oo k l
    have q : ip (ob k) (ob k)=(ip v v)⁻¹*ip v v := by
      rw [b]; simp only [map_smul,LinearMap.smul_apply,smul_eq_mul]; /-> ⊢ (√((ip v) v))⁻¹ * ((√((ip v) v))⁻¹ * (ip v) v) = ((ip v) v)⁻¹ * (ip v) v -/ rw [←mul_assoc,←mul_inv,mul_self_sqrt ((ipi v v).pos fun _ => mul_self_nonneg _)]
    rw [e,q]; /-> ⊢ ((ip v) v)⁻¹ * (ip v) v = 1 -/ exact inv_mul_cancel₀ fun z => by simp [q,z] at p
  --> e : ¬j = k  ⊢ (ip (ob j)) (ob k) = 0
  · have o (i) (h : i ∈ range k) : ip (ob j) (ob i)=if j=i then 1 else 0 := by
      rw [mem_range] at h; rcases le_total j i with z|z
      --> h : i < k;  z : j ≤ i
      · exact I i h (by omega) j z
      --> h : i < k;  z : i ≤ j
      · rw [ipc,I j (by omega) (by omega) i z]; /-> ⊢ (if i = j then 1 else 0) = if j = i then 1 else 0 -/ simp only [eq_comm]
    have : ip (ob j) v=0 := by rw [a]; simp +contextual only [map_sub,map_sum,map_smul,o]; /-> ⊢ ((ip (ob j)) c - ∑ x ∈ range k, (ip (ob x)) c • if j = x then 1 else 0) = 0 -/ simp [show j<k by omega]
    rw [b,map_smul,this,smul_zero]
def oo (k : Fin 24) := ob (k.val%12)
lemma ooN (F : Facts) : ON oo := by
  intro s hs t ht k
  --> s : PM;  hs : s ∈ GP;  t : PM;  ht : t ∈ GP;  k : Fin 24
  --> ⊢ (ip (oo (s k))) (oo (t k)) = if s k = t k then 1 else 0
  have a := mGP.1 hs k; have b := mGP.1 ht k
  --> a : ↑(s k) < 12 ↔ ↑k < 12;  b : ↑(t k) < 12 ↔ ↑k < 12
  unfold oo; rcases le_total ((s k).val%12) ((t k).val%12) with h|h
  --> h : ↑(s k) % 12 ≤ ↑(t k) % 12
  --> ⊢ (ip (ob (↑(s k) % 12))) (ob (↑(t k) % 12)) = if s k = t k then 1 else 0
  · rw [obo F _ (by omega) _ h]; /-> ⊢ (if ↑(s k) % 12 = ↑(t k) % 12 then 1 else 0) = if s k = t k then 1 else 0 -/ exact if_congr (by omega) rfl rfl
  --> h : ↑(t k) % 12 ≤ ↑(s k) % 12
  --> ⊢ (ip (ob (↑(s k) % 12))) (ob (↑(t k) % 12)) = if s k = t k then 1 else 0
  · rw [ipc,obo F _ (by omega) _ h]; /-> ⊢ (if ↑(t k) % 12 = ↑(s k) % 12 then 1 else 0) = if s k = t k then 1 else 0 -/ exact if_congr (by omega) rfl rfl
lemma s24 (f : ℕ → ℝ) : ∑ i : Fin 24, f i=∑ i ∈ range 12, (f i+f (12+i)) := by rw [←sum_range,sum_add_distrib]; exact sum_range_add f 12 12
lemma trP (B : SS →ₗ[ℝ] SS →ₗ[ℝ] ℝ) : ∑ i, B (oo i) (oo i)=2*∑ a ∈ range nH, ∑ b ∈ range nH, PP a b*B (G (Hg a)) (G (Hg b)) := by
  trans 2*∑ i ∈ range 12, B (ob i) (ob i)
  --> ⊢ ∑ i, (B (oo i)) (oo i) = 2 * ∑ i ∈ range 12, (B (ob i)) (ob i)
  · rw [mul_sum]; /-> ⊢ ∑ i, (B (oo i)) (oo i) = ∑ i ∈ range 12, 2 * (B (ob i)) (ob i) -/ exact (s24 fun i => B (ob (i%12)) (ob (i%12))).trans (sum_congr rfl fun i m => by simp [Nat.mod_eq_of_lt (mem_range.1 m),two_mul])
  --> ⊢ 2 * ∑ i ∈ range 12, (B (ob i)) (ob i) = 2 * ∑ a ∈ range nH, ∑ b ∈ range nH, PP a b * (B (G (Hg a))) (G (Hg b))
  congr 1; simp only [ob,mix,bil,PP,sum_mul]; rw [sum_comm]; sc1; /-> x✝¹ : ℕ;  x✝ : x✝¹ ∈ range nH  ⊢ ∑ x ∈ range 12, ∑ b ∈ range nH, OO x x✝¹ * OO x b * (B (G (Hg x✝¹))) (G (Hg b)) = ∑ b ∈ range nH, ∑ i ∈ range 12, OO i x✝¹ * OO i b * (B (G (Hg x✝¹))) (G (Hg b)) -/ rw [sum_comm]
lemma ERe (a b c d) : ER a b c d=ov (Hg a) (Hg b)*ov (Hg c) (Hg d)*∑ l ∈ range nU, uc l*NN ((pr (Hg a) (Hg b)).s+(pr (Hg c) (Hg d)).s+us l) (dd (pr (Hg a) (Hg b)).c (pr (Hg c) (Hg d)).c) := rfl
lemma ER1 (a b c d) : ER a b c d=ER c d a b := by rw [ERe,ERe,mul_comm (ov _ _),ddc,add_comm (pr _ _).s]
lemma ER2 (a b c d) : ER a b c d=ER b a c d := by
  have p (a b) : pr a b=pr b a := by simp only [pr,add_comm,mul_comm]
  rw [ERe,ERe,p (Hg a),ov,ddc,add_comm (Hg a).s]; /-> ⊢ NN ((Hg b).s + (Hg a).s) (dd (Hg b).c (Hg a).c) * ov (Hg c) (Hg d) * ∑ l ∈ range nU, uc l * NN ((pr (Hg b) (Hg a)).s + (pr (Hg c) (Hg d)).s + us l) (dd (pr (Hg b) (Hg a)).c (pr (Hg c) (Hg d)).c) = ov (Hg b) (Hg a) * ov (Hg c) (Hg d) * ∑ l ∈ range nU, uc l * NN ((pr (Hg b) (Hg a)).s + (pr (Hg c) (Hg d)).s + us l) (dd (pr (Hg b) (Hg a)).c (pr (Hg c) (Hg d)).c) -/ rfl
def S4 (f : ℕ → ℕ → ℕ → ℕ → ℝ) := ∑ a ∈ range nH, ∑ b ∈ range nH, ∑ c ∈ range nH, ∑ d ∈ range nH, f a b c d*ER a b c d
lemma Je (p q r s) : J wU (ml (mix nH Hg p) (mix nH Hg q)) (ml (mix nH Hg r) (mix nH Hg s))=S4 fun a b c d => p a*q b*r c*s d := by
  have lin (p q) (f : Space → ℝ) (v : Ga → ℝ) (h : ∀ a, HI (fun x => G a x*f x) (v a)) : ∫ x, ml (mix nH Hg p) (mix nH Hg q) x*f x=∑ a ∈ range nH, ∑ b ∈ range nH, p a*q b*ov (Hg a) (Hg b)*v (pr (Hg a) (Hg b)) := by
    refine ((HI.sum _ fun a => HI.sum _ fun b => (h _).mul _).of fun x => ?_).2
    --> x : Space
    --> ⊢ … = ∑ i ∈ range nH, ∑ i_1 ∈ range nH, p i * q i_1 * ov (Hg i) (Hg i_1) * ((G (pr (Hg i) (Hg i_1))) x * f x)
    rw [mle,mixe,mixe,sum_mul_sum]; simp only [sum_mul]; sc1; sc1; rw [mul_mul_mul_comm,Gm]; /-> x✝³ : ℕ;  x✝² : x✝³ ∈ range nH;  x✝¹ : ℕ;  x✝ : x✝¹ ∈ range nH  ⊢ p x✝³ * q x✝¹ * (ov (Hg x✝³) (Hg x✝¹) * (G (pr (Hg x✝³) (Hg x✝¹))) x) * f x = p x✝³ * q x✝¹ * ov (Hg x✝³) (Hg x✝¹) * ((G (pr (Hg x✝³) (Hg x✝¹))) x * f x) -/ ring
  have up (l) : 0<us l := exp_pos _
  have a (x) := lin r s (fun y => wU (x-y)) _ fun a => (HI.sum (range nU) fun l => (conv a (up l) x).mul (uc l)).of fun y => by rw [wUe,mul_sum]; /-> x : Space;  a : Ga;  y : Space  ⊢ ∑ i ∈ range nU, (G a) y * (uc i * NN (us i) (dd x y)) = ∑ i ∈ range nU, uc i * ((G a) y * NN (us i) (dd x y)) -/ scr
  --> a : ∀ (x : Space), ∫ (x_1 : Space), ((ml (mix nH Hg r)) (mix nH Hg s)) x_1 * wU (x - x_1) = ∑ a ∈ range nH, ∑ b ∈ range nH, r a * s b * ov (Hg a) (Hg b) * ∑ i ∈ range nU, uc i * (G (ga ((pr (Hg a) (Hg b)).s + us i) ⋯ (pr (Hg a) (Hg b)).c)) x
  simp only [J,a]
  --> ⊢ ∫ (x : Space), ((ml (mix nH Hg p)) (mix nH Hg q)) x * ∑ a ∈ range nH, ∑ b ∈ range nH, r a * s b * ov (Hg a) (Hg b) * ∑ i ∈ range nU, uc i * (G (ga ((pr (Hg a) (Hg b)).s + us i) ⋯ (pr (Hg a) (Hg b)).c)) x = …
  rw [lin p q _ _ fun a => (HI.sum (range nH) fun c => HI.sum (range nH) fun d => HI.sum (range nU) fun l => (G2 a (ga _ (add_pos (pr (Hg c) (Hg d)).p (up l)) (pr (Hg c) (Hg d)).c)).mul (r c*s d*ov (Hg c) (Hg d)*uc l)).of fun x => by simp only [mul_sum]; /-> a : Ga;  x : Space  ⊢ ∑ x_1 ∈ range nH, ∑ x_2 ∈ range nH, ∑ i ∈ range nU, (G a) x * (r x_1 * s x_2 * ov (Hg x_1) (Hg x_2) * (uc i * (G (ga ((pr (Hg x_1) (Hg x_2)).s + us i) ⋯ (pr (Hg x_1) (Hg x_2)).c)) x)) = ∑ i ∈ range nH, ∑ i_1 ∈ range nH, ∑ i_2 ∈ range nU, r i * s i_1 * ov (Hg i) (Hg i_1) * uc i_2 * ((G a) x * (G (ga ((pr (Hg i) (Hg i_1)).s + us i_2) ⋯ (pr (Hg i) (Hg i_1)).c)) x) -/ scr]
  --> ⊢ ∑ a ∈ range nH, ∑ b ∈ range nH, p a * q b * ov (Hg a) (Hg b) * ∑ i ∈ range nH, ∑ i_1 ∈ range nH, ∑ i_2 ∈ range nU, r i * s i_1 * ov (Hg i) (Hg i_1) * uc i_2 * ov (pr (Hg a) (Hg b)) (ga ((pr (Hg i) (Hg i_1)).s + us i_2) ⋯ (pr (Hg i) (Hg i_1)).c) = …
  simp only [S4,ERe,mul_sum,ov,gac,gas,add_assoc]; scr
lemma S4s (s : Finset ℕ) (f : ℕ → ℕ → ℕ → ℕ → ℕ → ℝ) : ∑ i ∈ s, S4 (f i)=S4 fun a b c d => ∑ i ∈ s, f i a b c d := by
  simp only [S4,sum_mul]; rw [sum_comm]; sc1; rw [sum_comm]; sc1; rw [sum_comm]; sc1; /-> x✝⁵ : ℕ;  x✝⁴ : x✝⁵ ∈ range nH;  x✝³ : ℕ;  x✝² : x✝³ ∈ range nH;  x✝¹ : ℕ;  x✝ : x✝¹ ∈ range nH  ⊢ ∑ x ∈ s, ∑ d ∈ range nH, f x x✝⁵ x✝³ x✝¹ d * ER x✝⁵ x✝³ x✝¹ d = ∑ x ∈ range nH, ∑ i ∈ s, f i x✝⁵ x✝³ x✝¹ x * ER x✝⁵ x✝³ x✝¹ x -/ rw [sum_comm]
lemma EEe : ∑ i, ∑ j, JK wU (oo i) (oo j) (i.val<12 ↔ j.val<12)=EE := by
  trans 4*(∑ i ∈ range 12, ∑ j ∈ range 12, J wU (ml (ob i) (ob i)) (ml (ob j) (ob j)))-2*∑ i ∈ range 12, ∑ j ∈ range 12, J wU (ml (ob i) (ob j)) (ml (ob j) (ob i))
  --> ⊢ … = 4 * ∑ i ∈ range 12, ∑ j ∈ range 12, J wU ((ml (ob i)) (ob i)) ((ml (ob j)) (ob j)) - 2 * ∑ i ∈ range 12, ∑ j ∈ range 12, J wU ((ml (ob i)) (ob j)) ((ml (ob j)) (ob i))
  · refine (s24 fun i => ∑ j, JK wU (ob (i%12)) (oo j) (i<12 ↔ j.val<12)).trans ?_
    --> ⊢ ∑ i ∈ range 12, (∑ j, JK wU (ob (i % 12)) (oo j) (i < 12 ↔ ↑j < 12) + ∑ j, JK wU (ob ((12 + i) % 12)) (oo j) (12 + i < 12 ↔ ↑j < 12)) = …
    have e (i : ℕ) := s24 fun j => JK wU (ob (i%12)) (ob (j%12)) (i<12 ↔ j<12)
    --> e : ∀ (i : ℕ), ∑ i_1, JK wU (ob (i % 12)) (ob (↑i_1 % 12)) (i < 12 ↔ ↑i_1 < 12) = ∑ i_1 ∈ range 12, (JK wU (ob (i % 12)) (ob (i_1 % 12)) (i < 12 ↔ i_1 < 12) + JK wU (ob (i % 12)) (ob ((12 + i_1) % 12)) (i < 12 ↔ 12 + i_1 < 12))
    simp only [oo,e]; simp only [mul_sum,←sum_add_distrib,←sum_sub_distrib]
    refine sum_congr rfl fun i a => sum_congr rfl fun j b => ?_
    --> i : ℕ;  a : i ∈ range 12;  j : ℕ;  b : j ∈ range 12
    --> ⊢ JK wU (ob (i % 12)) (ob (j % 12)) (i < 12 ↔ j < 12) + JK wU (ob (i % 12)) (ob ((12 + j) % 12)) (i < 12 ↔ 12 + j < 12) + (JK wU (ob ((12 + i) % 12)) (ob (j % 12)) (12 + i < 12 ↔ j < 12) + JK wU (ob ((12 + i) % 12)) (ob ((12 + j) % 12)) (12 + i < 12 ↔ 12 + j < 12)) = 4 * … - 2 * …
    rw [mem_range] at a b; simp [JK,a,b,Nat.mod_eq_of_lt]; /-> a : i < 12;  b : j < 12  ⊢ … - … + J wU ((ml (ob i)) (ob i)) ((ml (ob j)) (ob j)) + (J wU ((ml (ob i)) (ob i)) ((ml (ob j)) (ob j)) + (J wU ((ml (ob i)) (ob i)) ((ml (ob j)) (ob j)) - J wU ((ml (ob i)) (ob j)) ((ml (ob j)) (ob i)))) = 4 * J wU ((ml (ob i)) (ob i)) ((ml (ob j)) (ob j)) - 2 * J wU ((ml (ob i)) (ob j)) ((ml (ob j)) (ob i)) -/ ring
  --> ⊢ 4 * ∑ i ∈ range 12, ∑ j ∈ range 12, J wU ((ml (ob i)) (ob i)) ((ml (ob j)) (ob j)) - 2 * ∑ i ∈ range 12, ∑ j ∈ range 12, J wU ((ml (ob i)) (ob j)) ((ml (ob j)) (ob i)) = EE
  trans 4*S4 (fun a b c d => PP a b*PP c d)-2*S4 fun a b c d => PP a d*PP b c
  --> ⊢ … = (4 * S4 fun a b c d => PP a b * PP c d) - 2 * S4 fun a b c d => PP a d * PP b c
  · simp only [ob,Je,S4s,PP,sum_mul_sum]; /-> ⊢ ((4 * S4 fun a b c d => ∑ i ∈ range 12, ∑ i_1 ∈ range 12, OO i a * OO i b * OO i_1 c * OO i_1 d) - 2 * S4 fun a b c d => ∑ i ∈ range 12, ∑ i_1 ∈ range 12, OO i a * OO i_1 b * OO i_1 c * OO i d) = (4 * S4 fun a b c d => ∑ i ∈ range 12, ∑ j ∈ range 12, OO i a * OO i b * (OO j c * OO j d)) - 2 * S4 fun a b c d => ∑ i ∈ range 12, ∑ j ∈ range 12, OO i a * OO i d * (OO j b * OO j c) -/ congr 3 <;> funext a b c d <;> scr
  --> ⊢ ((4 * S4 fun a b c d => PP a b * PP c d) - 2 * S4 fun a b c d => PP a d * PP b c) = EE
  have x : S4 (fun a b c d => PP a d*PP b c)=S4 fun a b c d => PP a c*PP b d := by
    unfold S4; rw [sum_comm]; sc1; sc1; sc1; sc1; rw [ER2]; /-> x✝⁷ : ℕ;  x✝⁶ : x✝⁷ ∈ range nH;  x✝⁵ : ℕ;  x✝⁴ : x✝⁵ ∈ range nH;  x✝³ : ℕ;  x✝² : x✝³ ∈ range nH;  x✝¹ : ℕ;  x✝ : x✝¹ ∈ range nH  ⊢ (fun a b c d => PP a d * PP b c) x✝⁵ x✝⁷ x✝³ x✝¹ * ER x✝⁷ x✝⁵ x✝³ x✝¹ = (fun a b c d => PP a c * PP b d) x✝⁷ x✝⁵ x✝³ x✝¹ * ER x✝⁷ x✝⁵ x✝³ x✝¹ -/ ring
  have ps (a b) : PP a b=PP b a := by simp only [PP,mul_comm]
  let f (a b c d) := (4*PP a b*PP c d-PP a d*PP b c-PP a c*PP b d)*ER a b c d
  have f1 (a b c d) : f a b c d=f c d a b := by simp only [f]; rw [ER1,ps c b,ps d a,ps c a,ps d b]; /-> ⊢ (4 * PP a b * PP c d - PP a d * PP b c - PP a c * PP b d) * ER c d a b = (4 * PP c d * PP a b - PP b c * PP a d - PP a c * PP b d) * ER c d a b -/ ring
  have f2 (a b c d) : f a b c d=f b a c d := by simp only [f]; rw [ER2,ps b a]; /-> ⊢ (4 * PP a b * PP c d - PP a d * PP b c - PP a c * PP b d) * ER b a c d = (4 * PP a b * PP c d - PP b d * PP a c - PP b c * PP a d) * ER b a c d -/ ring
  trans ∑ a ∈ range nH, ∑ b ∈ range nH, ∑ c ∈ range nH, ∑ d ∈ range nH, f a b c d
  --> ⊢ … = ∑ a ∈ range nH, ∑ b ∈ range nH, ∑ c ∈ range nH, ∑ d ∈ range nH, f a b c d
  · simp only [S4,f,sub_mul,sum_sub_distrib,mul_assoc,←mul_sum _ _ (4:ℝ)] at x ⊢; /-> x : ∑ x ∈ range nH, ∑ x_1 ∈ range nH, ∑ x_2 ∈ range nH, ∑ x_3 ∈ range nH, PP x x_3 * (PP x_1 x_2 * ER x x_1 x_2 x_3) = ∑ x ∈ range nH, ∑ x_1 ∈ range nH, ∑ x_2 ∈ range nH, ∑ x_3 ∈ range nH, PP x x_2 * (PP x_1 x_3 * ER x x_1 x_2 x_3)  ⊢ (long) -/ linarith only [x]
  --> ⊢ ∑ a ∈ range nH, ∑ b ∈ range nH, ∑ c ∈ range nH, ∑ d ∈ range nH, f a b c d = EE
  change _=∑ a ∈ range nH, ∑ c ∈ range (a+1), wt a c*∑ b ∈ range (a+1), ∑ d ∈ range (c+1), wt a b*wt c d*f a b c d
  --> ⊢ … = ∑ a ∈ range nH, ∑ c ∈ range (a + 1), wt a c * ∑ b ∈ range (a + 1), ∑ d ∈ range (c + 1), wt a b * wt c d * f a b c d
  rw [←tri _ _ fun a b => by simp only [f2 a b]]; symm
  --> ⊢ … = ∑ a ∈ range nH, ∑ b ∈ range (a + 1), wt a b * ∑ c ∈ range nH, ∑ d ∈ range nH, f a b c d
  rw [tri _ _ fun a c => by rw [sum_comm]; sc1; sc1; rw [f1]; /-> a c x✝³ : ℕ;  x✝² : x✝³ ∈ range (c + 1);  x✝¹ : ℕ;  x✝ : x✝¹ ∈ range (a + 1)  ⊢ wt a x✝¹ * wt c x✝³ * f c x✝³ a x✝¹ = wt c x✝³ * wt a x✝¹ * f c x✝³ a x✝¹ -/ ring]
  --> ⊢ ∑ a ∈ range nH, ∑ b ∈ range nH, ∑ b_1 ∈ range (a + 1), ∑ d ∈ range (b + 1), wt a b_1 * wt b d * f a b_1 b d = …
  refine sum_congr rfl fun a _ => ?_; rw [sum_comm]; refine sum_congr rfl fun b _ => ?_
  --> a : ℕ;  x✝¹ : a ∈ range nH;  b : ℕ;  x✝ : b ∈ range (a + 1)
  --> ⊢ ∑ x ∈ range nH, ∑ d ∈ range (x + 1), wt a b * wt x d * f a b x d = …
  rw [←tri _ (f a b) fun c d => by rw [f1,f2,f1]]; /-> ⊢ … = wt a b * ∑ a_1 ∈ range nH, ∑ b_1 ∈ range (a_1 + 1), wt a_1 b_1 * f a b a_1 b_1 -/ simp only [mul_sum,mul_assoc]
lemma upper (F : Facts) {E} (h : (1/2+92*0.0000001)*2*ET-2*EV+EE/2+276*u0+600*d0+EN<E) : ∃ g, (molecule 24 12 nuclei).IsState g ∧ (molecule 24 12 nuclei).energy g<E := by
  have O := ooN F
  --> O : ON oo
  set c := 276*u0+600*d0+EN-E with hc
  have N : HI (fun x => Det (fun _ => oo) x^2) GP.card := (one O id id 0).to (fun x => by rw [repi,sq]) (by simp only [id]; rw [sum_congr rfl fun s h => O s h s h 0]; /-> ⊢ ↑(#GP) = ∑ s ∈ GP, if s 0 = s 0 then 1 else 0 -/ simp)
  --> N : HI (fun x => Det (fun x => oo) x ^ 2) ↑(#GP)
  have D (i k) : Integrable fun x => pd (Det fun _ => oo) i k x^2 := by simpa only [repd,sq] using (one O (DD k) (DD k) i).1
  --> D : ∀ (i : Fin 24) (k : Fin 3), Integrable (fun x => pd (Det fun x => oo) i k x ^ 2) volume
  have k : ∑ i, ∫ x, KE (Det fun _ => oo) i x=GP.card*(2*ET) := by
    unfold KE; rw [←integral_finset_sum _ fun i _ => integrable_finset_sum _ fun k _ => D i k]
    --> ⊢ ∫ (a : XX), ∑ i, ∑ i_1, pd (Det fun x => oo) i i_1 a ^ 2 = ↑(#GP) * (2 * ET)
    refine ((HI.sum univ fun k => ones O (DD k) (DD k)).to (fun x => by rw [sum_comm]; simp only [repd,sq]) ?_).2
    --> ⊢ ↑(#GP) * (2 * ET) = ∑ i, ↑(#GP) * ∑ a, (ip ((DD i) (oo a))) ((DD i) (oo a))
    rw [←mul_sum,sum_comm]; simp only [←ipL]; have := trP (ip.compl₂ LL); simp only [LinearMap.compl₂_apply,ip1] at this; rw [this]; /-> this : ∑ i, (ip (oo i)) (LL (oo i)) = 2 * ∑ x ∈ range nH, ∑ x_1 ∈ range nH, PP x x_1 * (4 * N1 ((Hg x).s + (Hg x_1).s) (dd (Hg x).c (Hg x_1).c))  ⊢ ↑(#GP) * (2 * ET) = ↑(#GP) * (2 * ∑ x ∈ range nH, ∑ x_1 ∈ range nH, PP x x_1 * (4 * N1 ((Hg x).s + (Hg x_1).s) (dd (Hg x).c (Hg x_1).c))) -/ rfl
  --> k : ∑ i, ∫ (x : XX), KE (Det fun x => oo) i x = ↑(#GP) * (2 * ET)
  have v : HI (fun x => (∑ i, ∑ A ∈ range 10, vD A (x i))*Det (fun _ => oo) x^2) (GP.card*(2*EV)) := by
    refine (ones O id (ml (∑ A ∈ range 10, vD A))).to (fun x => by rw [sum_mul]; simp only [repi,repm,ssum]; scr) ?_
    --> ⊢ ↑(#GP) * (2 * EV) = ↑(#GP) * ∑ a, (ip (id (oo a))) ((ml (∑ A ∈ range 10, vD A)) (oo a))
    congr 1; refine Eq.trans ?_ (trP (ip.compl₂ (ml (∑ A ∈ range 10, vD A)))).symm
    --> ⊢ 2 * EV = 2 * ∑ a ∈ range nH, ∑ b ∈ range nH, PP a b * ((ip.compl₂ (ml (∑ A ∈ range 10, vD A))) (G (Hg a))) (G (Hg b))
    simp only [LinearMap.compl₂_apply]; simp only [map_sum,LinearMap.sum_apply,vD,ipV,←mul_sum]; /-> ⊢ 2 * EV = 2 * ∑ x ∈ range nH, ∑ x_1 ∈ range nH, PP x x_1 * (ov (Hg x) (Hg x_1) * ∑ i ∈ range 10, ∑ m ∈ range nD, ZZ i * dc m * ov (pr (Hg x) (Hg x_1)) (ga (dw m) ⋯ (RR i))) -/ rfl
  --> v : HI (fun x => (∑ i, ∑ A ∈ range 10, (vD A) (x i)) * Det (fun x => oo) x ^ 2) (↑(#GP) * (2 * EV))
  have q : QQ c (Det fun _ => oo)<0 := by
    rw [QQ,k,((((twos O wU fun x y => by rw [wUe,wUe,ddc]).sub v).add (N.mul c)).of (g:=fun x => WW c x*Det (fun _ => oo) x^2) fun x => by unfold WW; ring).2,EEe,hc]
    --> ⊢ (1 / 2 + 92 * 1e-7) * (↑(#GP) * (2 * ET)) + (1 / 2 * (↑(#GP) * EE) - ↑(#GP) * (2 * EV) + (276 * u0 + 600 * d0 + EN - E) * ↑(#GP)) < 0
    have p : (0:ℝ)<GP.card := Nat.cast_pos.2 (card_pos.2 ⟨1,mGP.2 fun _ => Iff.rfl⟩)
    linarith only [mul_lt_mul_of_pos_left h p]
  --> q : QQ c (Det fun x => oo) < 0
  obtain ⟨g,t,a,b⟩ := cut (DetS _) (DetP oo) N.1 D (WWb c)
  --> g : ℕ → XX → ℝ;  t : ∀ (n : ℕ), Tst (g n) ∧ Pauli 12 (g n)
  --> a : Filter.Tendsto (fun n => ∫ (x : XX), WW c x * g n x ^ 2) Filter.atTop (nhds (∫ (x : XX), WW c x * Det (fun x => oo) x ^ 2))
  --> b : ∀ (i : Fin 24), Filter.Tendsto (fun n => ∫ (x : XX), KE (g n) i x) Filter.atTop (nhds (∫ (x : XX), KE (Det fun x => oo) i x))
  obtain ⟨n,l⟩ := ((((tendsto_finset_sum univ fun i _ => b i).const_mul _).add a).eventually_lt_const q).exists
  --> n : ℕ;  l : ((1 / 2 + 92 * 1e-7) * ∑ c, ∫ (x : XX), KE (g n) c x) + ∫ (x : XX), WW c x * g n x ^ 2 < 0
  obtain ⟨f,s,l⟩ := Qs (t n).1 (t n).2 l
  --> f : (Fin 24 → Space) → ℝ;  s : (molecule 24 12 nuclei).IsState f;  l : QQ c f < 0
  exact ⟨f,s,sub_neg.1 ((upm F s E).trans_lt l)⟩
theorem main : Facts → Claim (-135.887214) ∧ ¬Claim (-120.850767) := by
  intro F
  --> F : Facts
  obtain ⟨g,s,l⟩ := upper F F.UB
  --> g : (Fin 24 → Space) → ℝ;  s : (molecule 24 12 nuclei).IsState g
  --> l : (molecule 24 12 nuclei).energy g < -120.850767
  have b : ∀ e ∈ (molecule 24 12 nuclei).energy '' {f | (molecule 24 12 nuclei).IsState f}, (-135.887214:ℝ) ≤ e := by
    rintro _ ⟨f,h,rfl⟩; /-> f : (Fin 24 → Space) → ℝ;  h : f ∈ {f | (molecule 24 12 nuclei).IsState f}  ⊢ -135.887214 ≤ (molecule 24 12 nuclei).energy f -/ exact F.LB.trans (lower F h)
  exact ⟨le_csInf ⟨_,g,s,rfl⟩ b,not_le.2 (lt_of_le_of_lt (csInf_le ⟨_,b⟩ ⟨g,s,rfl⟩) l)⟩
```
